# Energy of the cluster Li₃H₃ in a distorted geometry: bounds proved in Lean

## Problem

I want rigorous lower and upper bounds on the ground-state energy of the cluster Li₃H₃ in a distorted geometry, in hartree. It has 12 electrons, whose total spin is free. The Hamiltonian is the nonrelativistic Coulomb one, with fixed point nuclei, and the energy includes their repulsion. The Lean file below gives their positions in bohr.

## Result

The exact value is between -39.552756 and -23.995734. The bounds differ by 39% of the size of the lower one.

## The claim in Lean 4

```lean
import Mathlib

open MeasureTheory

abbrev Space := EuclideanSpace ℝ (Fin 3)

/-- `N` quantum particles: their masses, their potential energy, and a condition on their wave function. -/
structure Particles (N : ℕ) where
  mass : Fin N → ℝ
  potential : (Fin N → Space) → ℝ
  Allowed : ((Fin N → Space) → ℝ) → Prop

def Particles.IsState {N : ℕ} (S : Particles N) (ψ : (Fin N → Space) → ℝ) : Prop :=
  ContDiff ℝ (⊤ : ℕ∞) ψ ∧ HasCompactSupport ψ ∧ S.Allowed ψ ∧ ∫ x, ψ x ^ 2 = 1

noncomputable def kinetic {N : ℕ} (mass : Fin N → ℝ) (ψ : (Fin N → Space) → ℝ)
    (x : Fin N → Space) : ℝ :=
  ∑ i, ∑ k, fderiv ℝ ψ x (Pi.single i (EuclideanSpace.single k 1)) ^ 2 / (2 * mass i)

noncomputable def Particles.energy {N : ℕ} (S : Particles N) (ψ : (Fin N → Space) → ℝ) : ℝ :=
  ∫ x, (kinetic S.mass ψ x + S.potential x * ψ x ^ 2)

noncomputable def Particles.groundEnergy {N : ℕ} (S : Particles N) : ℝ :=
  sInf (S.energy '' {ψ | S.IsState ψ})

/-- The Pauli principle for electrons, of which the first `up` have spin up and the rest spin down. -/
def Pauli {N : ℕ} (up : ℕ) (ψ : (Fin N → Space) → ℝ) : Prop :=
  ∀ i j : Fin N, i ≠ j → (i.val < up ↔ j.val < up) → ∀ x, ψ (x ∘ Equiv.swap i j) = -ψ x

/-- The Coulomb energy of electrons at `x`, among nuclei given as (charge, position). -/
noncomputable def coulomb {N : ℕ} (nuclei : List (ℝ × Space)) (x : Fin N → Space) : ℝ :=
  ∑ i, ((∑ j ∈ Finset.Iio i, 1 / ‖x i - x j‖) - (nuclei.map fun n => n.1 / ‖x i - n.2‖).sum)

/-- The Coulomb repulsion of the nuclei, with each pair counted once. -/
noncomputable def nuclearRepulsion : List (ℝ × Space) → ℝ
  | [] => 0
  | n :: rest => (rest.map fun m => n.1 * m.1 / ‖n.2 - m.2‖).sum + nuclearRepulsion rest

/-- `N` electrons, `up` of them with spin up, among fixed nuclei. -/
noncomputable def molecule (N up : ℕ) (nuclei : List (ℝ × Space)) : Particles N where
  mass _ := 1
  potential x := coulomb nuclei x + nuclearRepulsion nuclei
  Allowed := Pauli up

/-- The same particles, with a further condition on their wave function. -/
def Particles.restrict {N : ℕ} (S : Particles N) (P : ((Fin N → Space) → ℝ) → Prop) : Particles N :=
  { S with Allowed := fun ψ => S.Allowed ψ ∧ P ψ }

/-- The same particles, with `V` added to their potential energy. -/
def Particles.perturb {N : ℕ} (S : Particles N) (V : (Fin N → Space) → ℝ) : Particles N :=
  { S with potential := fun x => S.potential x + V x }

/-- The energy levels, by the min-max principle. They are counted from 0, with multiplicity. -/
noncomputable def Particles.level {N : ℕ} (S : Particles N) (k : ℕ) : ℝ :=
  sInf {E | ∃ ψ : Fin (k + 1) → (Fin N → Space) → ℝ, ∀ c : Fin (k + 1) → ℝ, ∑ a, c a ^ 2 = 1 →
    S.IsState (∑ a, c a • ψ a) ∧ S.energy (∑ a, c a • ψ a) ≤ E}

noncomputable def mean {N : ℕ} (f ψ : (Fin N → Space) → ℝ) : ℝ :=
  ∫ x, f x * ψ x ^ 2

/-- The value of `A` in the ground state, or its least value if there are several: the lower limit of
`A ψ` as the energy of `ψ` tends to the lowest. -/
noncomputable def Particles.groundValue {N : ℕ} (S : Particles N) (A : ((Fin N → Space) → ℝ) → ℝ) : ℝ :=
  sSup {a | ∃ ε > 0, ∀ ψ, S.IsState ψ → S.energy ψ ≤ S.groundEnergy + ε → a ≤ A ψ}

noncomputable def nuclei : List (ℝ × Space) :=
  [(3, !₂[2.209, -1.043, -0.266]), (3, !₂[-0.002, 2.922, 3.861]), (3, !₂[-1.925, -2.156, 1.34]),
   (1, !₂[-1.284, 1.74, -6.76]), (1, !₂[-0.255, 2.804, -6.77]), (1, !₂[0.692, -3.714, -1.273])]

noncomputable def quantity : ℝ :=
  (molecule 12 6 nuclei).groundEnergy

def Claim (bound : ℝ) : Prop :=
  bound ≤ quantity
```

## Numerical facts

These assertions were checked in ball arithmetic. The proof assumes them, as the proposition `Facts` about exact real numbers, with their definitions in the namespace `Numerics`. A body of `...` stands for an array in the certificate.

```python
def pos(A:Nat,k:Nat)->Real:
 return ((2.209) if k==0 else (-1.043) if k==1 else (-0.266)) if A==0 else ((-0.002) if k==0 else (2.922) if k==1 else (3.861)) if A==1 else ((-1.925) if k==0 else (-2.156) if k==1 else (1.34)) if A==2 else ((-1.284) if k==0 else (1.74) if k==1 else (-6.76)) if A==3 else ((-0.255) if k==0 else (2.804) if k==1 else (-6.77)) if A==4 else ((0.692) if k==0 else (-3.714) if k==1 else (-1.273))
def bb(A:Nat,k:Nat)->Real: ...
def qq(A:Nat,k:Nat)->Real: ...
def cc(k:Nat)->Real: ...
def aa(k:Nat)->Real: ...
def ee()->Real: ...
def off(A:Nat)->Nat: ...
def dn(A:Nat,B:Nat)->Nat: ...
def al(i:Nat)->Real: ...
def ce(i:Nat,k:Nat)->Real: ...
def c0(a:Nat,i:Nat)->Real: ...
def Z(A:Nat)->Real: return 3 if A<3 else 1
def dd(A:Nat,B:Nat)->Real: return sum((pos(A,k)-pos(B,k))**2 for k in range(3))
def pp(A:Nat,r:Real)->Real: return sum(abs(bb(A,k))*r**k for k in range(6))
def pd(A:Nat,r:Real)->Real: return sum(abs(bb(A,k))*((real(k)+1)*r**k) for k in range(6))
def ff(A:Nat,r:Real)->Real: return Z(A)/(1+r*pp(A,r))
def ph(A:Nat,r:Real)->Real: return sum(abs(cc(k))*abs(qq(A,k))*exp(-(abs(aa(k))*r**2)) for k in range(5))
def ww(r:Real)->Real: return sum(abs(cc(k))*exp(-(abs(aa(k))*r**2)) for k in range(5))
def cell(A:Nat,r:Real,s:Real)->Real: return ph(A,s)-Z(A)*pp(A,s)/(1+r*pp(A,r))-Z(A)*pd(A,s)/(1+r*pp(A,r))**2/2
@table(6,2000001)
def lo(A:Nat,i:Nat)->Real: return cell(A,real(i)/1000,(real(i)+1)/1000) if i<2000000 else -Z(A)/500
@table(6,2000001)
def env(A:Nat,i:Nat)->Real: return lo(A,2000000) if i==0 else min(env(A,i-1),lo(A,2000000-i))
def ix(A:Nat,B:Nat,i:Nat)->Nat: return min(2000000,max(i+off(A)-off(B),dn(A,B)-(i+1) if i<2000000 else 0))
assert all(sum(ff(B,real(ix(A,B,i))/1000) for B in range(6))**2/2 <= ee()+sum(lo(B,i) if B==A else env(B,2000000-ix(A,B,i)) for B in range(6)) for A in range(6) for i in range(2000001))
assert all(dn(A,B)==0 or real(dn(A,B))<=1000*sqrt(dd(A,B)) for A in range(6) for B in range(6))
assert all(ww(real(i)/1000)*((real(i)+1)/1000)<=1 for i in range(2000000))
assert all(0<abs(aa(k)) for k in range(5))
assert sum(abs(cc(k))/abs(aa(k)) for k in range(5))<=2000
def nr()->Real: return sum(Z(A)*Z(B)/sqrt(dd(A,B)) if A<B else 0 for A in range(6) for B in range(6))
def con()->Real: return sum(abs(cc(k))*(6+sum(abs(qq(A,k))*abs(qq(B,k))*exp(-(abs(aa(k))*dd(A,B))) for A in range(6) for B in range(6))/2) for k in range(5))
def low()->Real: return nr()-con()-12*ee()
assert all(0<al(i) for i in range(40))
def vol(p:Real)->Real: return sqrt(pi/p)**3
def bo(p:Real,d:Real)->Real: return 2/sqrt(pi)*sqrt(p)*boys(0,p*d)
@table(40,40,3)
def pc(i:Nat,j:Nat,k:Nat)->Real: return (al(i)*ce(i,k)+al(j)*ce(j,k))/(al(i)+al(j))
def kk(i:Nat,j:Nat)->Real: return exp(-(al(i)*al(j)/(al(i)+al(j))*sum((ce(i,k)-ce(j,k))**2 for k in range(3))))
@table(40,40)
def ov(i:Nat,j:Nat)->Real: return kk(i,j)*vol(al(i)+al(j))
def ki(i:Nat,j:Nat,k:Nat)->Real: return 4*al(i)*al(j)*ov(i,j)*(1/(2*(al(i)+al(j)))+(pc(i,j,k)-ce(i,k))*(pc(i,j,k)-ce(j,k)))
def nu(i:Nat,j:Nat,A:Nat)->Real: return ov(i,j)*bo(al(i)+al(j),sum((pc(i,j,k)-pos(A,k))**2 for k in range(3)))
@table(40,40,40,40)
def er(i:Nat,j:Nat,m:Nat,n:Nat)->Real: return ov(i,j)*ov(m,n)*bo((al(i)+al(j))*(al(m)+al(n))/((al(i)+al(j))+(al(m)+al(n))),sum((pc(i,j,k)-pc(m,n,k))**2 for k in range(3)))
@table(7,6,40)
def gs(s:Nat,a:Nat,m:Nat)->Real: return c0(a,m) if s==0 else gs(s-1,a,m)-(sum(gs(s-1,a,i)*gs(s-1,s-1,j)*ov(i,j) for i in range(40) for j in range(40))/sum(gs(s-1,s-1,i)*gs(s-1,s-1,j)*ov(i,j) for i in range(40) for j in range(40)) if s<=a else 0)*gs(s-1,s-1,m)
def nn(a:Nat)->Real: return sum(gs(6,a,i)*gs(6,a,j)*ov(i,j) for i in range(40) for j in range(40))
assert all(0<nn(a) for a in range(6))
@table(6,40)
def co(a:Nat,i:Nat)->Real: return gs(6,a,i)/sqrt(nn(a))
def KI(a:Nat,k:Nat)->Real: return sum(co(a,i)*co(a,j)*ki(i,j,k) for i in range(40) for j in range(40))
def NU(a:Nat,A:Nat)->Real: return sum(co(a,i)*co(a,j)*nu(i,j,A) for i in range(40) for j in range(40))
def ER(a:Nat,b:Nat,c:Nat,d:Nat)->Real: return sum(co(a,i)*co(b,j)*sum(co(c,m)*co(d,n)*er(i,j,m,n) for m in range(40) for n in range(40)) for i in range(40) for j in range(40))
def JK(a:Nat,b:Nat)->Real: return 0 if a==b else ER(a%6,a%6,b%6,b%6)-(ER(a%6,b%6,b%6,a%6) if a//6==b//6 else 0)
def upp()->Real: return sum(KI(a%6,k) for k in range(3) for a in range(12))/2+(sum(JK(a,b) for a in range(12) for b in range(12))/2-sum(Z(A)*sum(NU(a%6,A) for a in range(12)) for A in range(6))+nr())
assert -39.552756<=show(low())
assert show(upp())< -23.995734
```

The certificate's arrays, by value or by size: bb: 6 × 6; qq: 6 × 5; cc = [9.998703024761567e-08, 0.9379734068818382, 0.2823020112113412, 0.15928022697803385, 0.07045507692502201]; aa = [4.171361737892922, 0.6649121919144421, 0.1003023180792647, 0.015853240740994486, 0.0009149187492434784]; ee = 1.2223142076913254; off = [0, 0, 0, 300, 300, 300]; dn: 6 × 6; al: 40; ce: 40 × 3; c0: 6 × 40.

The calls to `show` printed:

```text
[-39.55275496215338289367513 +/- 4.02e-24]
[-23.99573483114167635673186 +/- 1.50e-24]
```

## Proof

Comments that start with `-->` or `/->` are Lean's own output: what is new in the first goal and its hypotheses before the next tactic, apart from very long entries. In them, … is a subterm that hasn't changed since that goal or hypothesis was last shown.

```lean
noncomputable section
open Numerics Finset Real Filter Topology
section
variable {X:Type*} [MeasureSpace X] {f g:X→ℝ} {a b:ℝ}
structure HI (f:X→ℝ) (a:ℝ):Prop where
 i:Integrable f
 e:∫ x,f x=a
lemma HI.c (h:HI f a) (e:∀x,g x=f x) (k:b=a):HI g b := by rwa [funext e,k]
lemma HI.add (h:HI f a) (k:HI g b):HI (fun x=>f x+g x) (a+b) := ⟨h.i.add k.i,by rw [integral_add h.i k.i,h.e,k.e]⟩
lemma HI.sub (h:HI f a) (k:HI g b):HI (fun x=>f x-g x) (a-b) := ⟨h.i.sub k.i,by rw [integral_sub h.i k.i,h.e,k.e]⟩
lemma HI.m (h:HI f a) (c:ℝ):HI (fun x=>c*f x) (c*a) := ⟨h.i.const_mul c,by rw [integral_const_mul,h.e]⟩
lemma HI.d (h:HI f a) (c:ℝ):HI (fun x=>f x/c) (a/c) := ⟨h.i.div_const c,by rw [integral_div,h.e]⟩
lemma HI.s {I} (s:Finset I) {f:I→X→ℝ} {a:I→ℝ} (h:∀i∈s,HI (f i) (a i)):HI (fun x=>∑i∈s,f i x) (∑i∈s,a i) := …  -- left out, as it's much like another proof
lemma HI.p (h:∫x,f x=a) (k:0< a):HI f a := ⟨.of_integral_ne_zero (by linarith),h⟩
lemma HI.pi [SigmaFinite (volume:Measure X)] {n} {f:Fin n→X→ℝ} {a:Fin n→ℝ} (h:∀i,HI (f i) (a i)):HI (fun x:Fin n→X=>∏i,f i (x i)) (∏i,a i) := …  -- left out, as it's much like another proof
lemma HI.t {Y} [MeasureSpace Y] (h:HI f a) {e:Y≃ᵐX} (k:MeasurePreserving e):HI (fun y=>f (e y)) a :=
 ⟨k.integrable_comp_of_integrable h.i,by rw [k.integral_comp',h.e]⟩
lemma HI.pr {Y} [MeasureSpace Y] [SigmaFinite (volume:Measure X)] [SigmaFinite (volume:Measure Y)] {g:Y→ℝ} (h:HI f a) (k:HI g b):HI (fun z:X×Y=>f z.1*g z.2) (a*b) :=
 ⟨h.i.mul_prod k.i,by rw [←h.e,←k.e];exact integral_prod_mul f g⟩
lemma HI.one [SigmaFinite (volume:Measure X)] {n} {f:Fin n→X→ℝ} {a:Fin n→ℝ} (h:∀i,HI (f i) (a i)) (i) (k:HI g b):HI (fun x:Fin n→X=>g (x i)*∏j∈univ.erase i,f j (x j)) (b*∏j∈univ.erase i,a j) := …  -- left out, as it's much like another proof
end
lemma ton {X Y} [MeasurableSpace X] [MeasurableSpace Y] {μ:Measure X} {ν:Measure Y} [SFinite μ] [SFinite ν] {f:X×Y→ℝ} {g:X→ℝ} (m:Measurable f) (p:∀z,0≤ f z) (h:∀x,Integrable (fun y=>f (x,y)) ν) (e:∀x,∫y,f (x,y) ∂ν=g x) (i:Integrable g μ):Integrable f (μ.prod ν) :=
 (integrable_prod_iff m.aestronglyMeasurable).2 ⟨.of_forall h,by simpa only [norm_of_nonneg (p _),e] using i⟩
def G (p:ℝ) (P x:Space) := exp (-(p*‖x-P‖^2))
lemma ns (x y:Space):‖x-y‖^2=∑k,(x k-y k)^2 := by simp [EuclideanSpace.norm_sq_eq]
lemma g1 {p:ℝ} (h:0< p) (P:ℝ):HI (fun x:ℝ=>exp (-(p*(x-P)^2))) √(π/p) :=
 .p (by rw [integral_sub_right_eq_self (fun x=>exp (-(p*x^2)))];simpa using integral_gaussian p) (by positivity)
lemma sp {f:(Fin 3→ℝ)→ℝ} {a} (h:HI f a):HI (fun x:Space=>f x.ofLp) a := h.t (EuclideanSpace.volume_preserving_symm_measurableEquiv_toLp _)
lemma Gp (p P x):G p P x=∏k,exp (-(p*(x k-P k)^2)) := by simp [G,ns,←exp_sum,mul_sum]
lemma g3 {p} (h:0< p) (P):HI (G p P) (vol p) := (sp (HI.pi fun k=>g1 h (P k))).c (Gp p P) (by simp only [vol,prod_const,card_fin])
lemma gm {p q:ℝ} (h:0< p+q) (P Q x):G p P x*G q Q x=G (p*q/(p+q)) Q P*G (p+q) ((p+q)⁻¹•(p•P+q•Q)) x := by
 simp only [G,←exp_add,ns];congr 1;simp [Fin.sum_univ_three];field_simp;ring
lemma gg {p q:ℝ} (h:0< p+q) (P Q):HI (fun x=>G p P x*G q Q x) (G (p*q/(p+q)) Q P*vol (p+q)) := ((g3 h _).m _).c (gm h P Q) rfl
lemma g2 {p:ℝ} (h:0< p) (P A B:ℝ):HI (fun x:ℝ=>(x-A)*(x-B)*exp (-(p*(x-P)^2))) ((1/(2*p)+(P-A)*(P-B))*√(π/p)) := by
 have i0:=integrable_exp_neg_mul_sq h
 --> i0 : Integrable (fun x => rexp (-p * x ^ 2)) volume
 have i1:=integrable_mul_exp_neg_mul_sq h
 --> i1 : Integrable (fun x => x * rexp (-p * x ^ 2)) volume
 have i2:=integrable_rpow_mul_exp_neg_mul_sq h (s:=2) (by norm_num)
 --> i2 : Integrable (fun x => x ^ 2 * rexp (-p * x ^ 2)) volume
 simp only [rpow_two] at i2
 let c:=2*P-A-B
 have i:=i0.sub ((i2.add (i1.const_mul c)).const_mul (2*p))
 --> i : Integrable ((fun x => rexp (-p * x ^ 2)) - fun x => 2 * p * ((fun x => x ^ 2 * rexp (-p * x ^ 2)) + fun x => c * (x * rexp (-p * x ^ 2))) x) volume
 have e:=integral_eq_zero_of_hasDerivAt_of_integrable (fun x=>by
  --> x : ℝ
  --> ⊢ HasDerivAt ((fun x => x * rexp (-p * x ^ 2)) + fun x => c * rexp (-p * x ^ 2)) (((fun x => rexp (-p * x ^ 2)) - fun x => 2 * p * ((fun x => x ^ 2 * rexp (-p * x ^ 2)) + fun x => c * (x * rexp (-p * x ^ 2))) x) x) x
  have d:=((hasDerivAt_pow 2 x).const_mul (-p)).exp
  --> d : HasDerivAt (fun x => rexp (-p * x ^ 2)) (rexp (-p * x ^ 2) * (-p * (↑2 * x ^ (2 - 1)))) x
  exact (((hasDerivAt_id' x).mul d).add (d.const_mul c)).congr_deriv (by simp;ring)) i (i1.add (i0.const_mul c))
 --> e : ∫ (x : ℝ), ((fun x => rexp (-p * x ^ 2)) - fun x => 2 * p * ((fun x => x ^ 2 * rexp (-p * x ^ 2)) + fun x => c * (x * rexp (-p * x ^ 2))) x) x = 0
 have k:=HI.mk (i.comp_sub_right P) ((integral_sub_right_eq_self _ P).trans e)
 --> k : HI (fun t => ((fun x => rexp (-p * x ^ 2)) - fun x => 2 * p * ((fun x => x ^ 2 * rexp (-p * x ^ 2)) + fun x => c * (x * rexp (-p * x ^ 2))) x) (t - P)) 0
 refine (((g1 h P).m (1/(2*p)+(P-A)*(P-B))).sub (k.d (2*p))).c (fun x=>?_) (by simp)
 --> x : ℝ
 --> ⊢ … = (1 / (2 * p) + (P - A) * (P - B)) * rexp (-(p * (x - P) ^ 2)) - ((fun x => rexp (-p * x ^ 2)) - fun x => 2 * p * ((fun x => x ^ 2 * rexp (-p * x ^ 2)) + fun x => c * (x * rexp (-p * x ^ 2))) x) (x - P) / (2 * p)
 simp [c];field_simp;/-> ⊢ (x - A) * (x - B) * p * 2 = 1 + p * 2 * (P - A) * (P - B) - (1 - p * (x - P) * 2 * (x - P + (P * 2 - A - B))) -/ ring
lemma g32 {p} (h:0< p) (P:Space) (k) (A B:ℝ):HI (fun x:Space=>(x k-A)*(x k-B)*G p P x) ((1/(2*p)+(P k-A)*(P k-B))*vol p) := by
 refine (sp (HI.one (fun k=>g1 h (P k)) k (g2 h (P k) A B))).c (fun x=>?_) ?_
 --> x : Space
 --> ⊢ … = (x.ofLp k - A) * (x.ofLp k - B) * rexp (-(p * (x.ofLp k - P.ofLp k) ^ 2)) * ∏ j ∈ univ.erase k, rexp (-(p * (x.ofLp j - P.ofLp j) ^ 2))
 · rw [Gp,←mul_prod_erase _ _ (mem_univ k)];/-> ⊢ (x.ofLp k - A) * (x.ofLp k - B) * (… * ∏ x_1 ∈ univ.erase k, rexp (-(p * (x.ofLp x_1 - P.ofLp x_1) ^ 2))) = (x.ofLp k - A) * (x.ofLp k - B) * rexp (-(p * (x.ofLp k - P.ofLp k) ^ 2)) * … -/ ring
 --> ⊢ … * vol p = (1 / (2 * p) + (P.ofLp k - A) * (P.ofLp k - B)) * √(π / p) * ∏ j ∈ univ.erase k, √(π / p)
 · simp [vol,-sqrt_div,-sqrt_div'];/-> ⊢ (p⁻¹ * 2⁻¹ + (P.ofLp k - A) * (P.ofLp k - B)) * √(π / p) ^ 3 = (p⁻¹ * 2⁻¹ + (P.ofLp k - A) * (P.ofLp k - B)) * √(π / p) * √(π / p) ^ 2 -/ ring
lemma bp {p} (h:0< p) (d):0< bo p d := by
 have:0< boys 0 (p*d) := intervalIntegral.intervalIntegral_pos_of_pos (Continuous.intervalIntegrable (by fun_prop) _ _) (by simp [exp_pos]) one_pos
 unfold bo;/-> ⊢ 0 < 2 / √π * √p * boys 0 (p * d) -/ positivity
lemma subs {p:ℝ} (h:0< p) (P Q):∫t in Set.Ioi (0:ℝ),2/√π*(G (p*t^2/(p+t^2)) Q P*vol (p+t^2))=vol p*bo p (‖P-Q‖^2) := by
 let f:=fun t:ℝ=>t/√(p+t^2)
 have q (t:ℝ):0< p+t^2 := by positivity
 have d (t):HasDerivAt f (p/√(p+t^2)^3) t := by
  have:=q t
  --> this : 0 < p + t ^ 2
  refine ((hasDerivAt_id' t).div (((hasDerivAt_pow 2 t).const_add p).sqrt this.ne') (by positivity)).congr_deriv ?_
  --> ⊢ (1 * √(p + t ^ 2) - t * (↑2 * t ^ (2 - 1) / (2 * √(p + t ^ 2)))) / √(p + t ^ 2) ^ 2 = p / √(p + t ^ 2) ^ 3
  norm_num;field_simp;rw [sq_sqrt this.le];/-> ⊢ p + t ^ 2 - t ^ 2 = p -/ ring
 have im:f '' Set.Ioi 0=Set.Ioo 0 1 := by
  ext u;constructor
  --> u : ℝ  ⊢ u ∈ f '' Set.Ioi 0 → u ∈ Set.Ioo 0 1
  · rintro ⟨t,(k:0< t),rfl⟩
    --> t : ℝ;  k : 0 < t  ⊢ f t ∈ Set.Ioo 0 1
    exact ⟨by positivity,(div_lt_one (by positivity)).2 (lt_sqrt_of_sq_lt (by linarith))⟩
  --> u : ℝ  ⊢ u ∈ Set.Ioo 0 1 → u ∈ f '' Set.Ioi 0
  · rintro ⟨a,b⟩
    --> a : 0 < u;  b : u < 1
    have:0<1-u^2 := by nlinarith
    refine ⟨u*√(p/(1-u^2)),Set.mem_Ioi.2 (by positivity),?_⟩
    --> ⊢ f (u * √(p / (1 - u ^ 2))) = u
    have e:p+(u*√(p/(1-u^2)))^2=p/(1-u^2) := by rw [mul_pow,sq_sqrt (by positivity)];field_simp;/-> ⊢ 1 - u ^ 2 + u ^ 2 = 1 -/ ring
    simp only [f,e];/-> ⊢ u * √(p / (1 - u ^ 2)) / √(p / (1 - u ^ 2)) = u -/ field_simp
 unfold bo boys
 rw [intervalIntegral.integral_of_le zero_le_one,integral_Ioc_eq_integral_Ioo,←im,integral_image_eq_integral_abs_deriv_smul measurableSet_Ioi (fun t _=>(d t).hasDerivWithinAt) (strictMono_of_hasDerivAt_pos d fun t=>by positivity).injective.injOn,←integral_const_mul,←integral_const_mul]
 --> ⊢ … = ∫ (a : ℝ) in Set.Ioi 0, vol p * (2 / √π * √p * |p / √(p + a ^ 2) ^ 3| • (f a ^ (2 * 0) * rexp (-(p * ‖P - Q‖ ^ 2) * f a ^ 2)))
 congr 1;ext t
 --> t : ℝ
 --> ⊢ … = vol p * (2 / √π * √p * |p / √(p + t ^ 2) ^ 3| • (f t ^ (2 * 0) * rexp (-(p * ‖P - Q‖ ^ 2) * f t ^ 2)))
 have e:exp (-(p*‖P-Q‖^2)*f t^2)=G (p*t^2/(p+t^2)) Q P := by simp only [G,f,div_pow,sq_sqrt (q t).le];congr 1;/-> ⊢ -(p * ‖P - Q‖ ^ 2) * (t ^ 2 / (p + t ^ 2)) = -(p * t ^ 2 / (p + t ^ 2) * ‖P - Q‖ ^ 2) -/ ring
 rw [e,abs_of_pos (by positivity)];simp only [vol,sqrt_div pi_pos.le,smul_eq_mul,mul_zero,pow_zero];field_simp;rw [sq_sqrt h.le];/-> ⊢ G (p * t ^ 2 / (p + t ^ 2)) Q P * p = p * G (p * t ^ 2 / (p + t ^ 2)) Q P -/ ring
lemma cou {X} [MeasureSpace X] [SFinite (volume:Measure X)] {f r:X→ℝ} (mf:Measurable f) (mr:Measurable r) (f0:∀x,0≤ f x) (r0:∀x,0≤ r x) {p c:ℝ} (h:0< p) (hc:0< c) (P Q) (H:∀t:ℝ,HI (fun x=>f x*exp (-(t^2*r x^2))) (c*(G (p*t^2/(p+t^2)) Q P*vol (p+t^2)))):HI (fun x=>f x/r x) (c*(vol p*bo p (‖P-Q‖^2))) := by
 have z:0< c*(vol p*bo p (‖P-Q‖^2)) := by have:=bp h (‖P-Q‖^2);unfold vol;/-> this : 0 < bo p (‖P - Q‖ ^ 2)  ⊢ 0 < c * (√(π / p) ^ 3 * bo p (‖P - Q‖ ^ 2)) -/ positivity
 have s:=congrArg (c*·) (subs h P Q)
 --> s : c * ∫ (t : ℝ) in Set.Ioi 0, 2 / √π * (G (p * t ^ 2 / (p + t ^ 2)) Q P * vol (p + t ^ 2)) = c * (vol p * bo p (‖P - Q‖ ^ 2))
 rw [←integral_const_mul] at s
 --> s : ∫ (a : ℝ) in Set.Ioi 0, c * (2 / √π * (G (p * a ^ 2 / (p + a ^ 2)) Q P * vol (p + a ^ 2))) = c * (vol p * bo p (‖P - Q‖ ^ 2))
 have e:=fun t=>((H t).m (2/√π)).e.trans (mul_left_comm _ _ _)
 --> e : ∀ (t : ℝ), ∫ (x : X), 2 / √π * (f x * rexp (-(t ^ 2 * r x ^ 2))) = c * (2 / √π * (G (p * t ^ 2 / (p + t ^ 2)) Q P * vol (p + t ^ 2)))
 have i:=ton (f:=fun z:ℝ×X=>2/√π*(f z.2*exp (-(z.1^2*r z.2^2)))) (by fun_prop) (fun z=>by have:=f0 z.2;positivity) (fun t=>((H t).m _).i) e (.of_integral_ne_zero (s.trans_ne z.ne'))
 --> i : Integrable (fun z => 2 / √π * (f z.2 * rexp (-(z.1 ^ 2 * r z.2 ^ 2)))) ((volume.restrict (Set.Ioi 0)).prod volume)
 have w:=(integral_prod _ i).symm.trans (integral_prod_symm _ i)
 --> w : ∫ (x : ℝ) in Set.Ioi 0, ∫ (y : X), 2 / √π * (f (x, y).2 * rexp (-((x, y).1 ^ 2 * r (x, y).2 ^ 2))) ∂volume = ∫ (y : X), ∫ (x : ℝ) in Set.Ioi 0, 2 / √π * (f (x, y).2 * rexp (-((x, y).1 ^ 2 * r (x, y).2 ^ 2))) ∂volume
 simp only [e] at w
 --> w : ∫ (x : ℝ) in Set.Ioi 0, c * (2 / √π * (G (p * x ^ 2 / (p + x ^ 2)) Q P * vol (p + x ^ 2))) ∂volume = ∫ (y : X), ∫ (x : ℝ) in Set.Ioi 0, 2 / √π * (f y * rexp (-(x ^ 2 * r y ^ 2))) ∂volume
 refine .p ?_ z
 --> ⊢ ∫ (x : X), f x / r x = c * (vol p * bo p (‖P - Q‖ ^ 2))
 rw [←s,w];congr 1;ext x
 --> x : X  ⊢ f x / r x = ∫ (x_1 : ℝ) in Set.Ioi 0, 2 / √π * (f x * rexp (-(x_1 ^ 2 * r x ^ 2))) ∂volume
 simp_rw [integral_const_mul,show ∀t:ℝ,-(t^2*r x^2)= -(r x^2)*t^2 from fun t=>by ring]
 --> ⊢ f x / r x = 2 / √π * (f x * ∫ (a : ℝ) in Set.Ioi 0, rexp (-r x ^ 2 * a ^ 2) ∂volume)
 rw [integral_gaussian_Ioi,sqrt_div pi_pos.le,sqrt_sq (r0 x)];/-> ⊢ f x / r x = 2 / √π * (f x * (√π / r x / 2)) -/ field_simp
lemma c1 {p} (h:0< p) (P Q):HI (fun x=>G p P x/‖x-Q‖) (1*(vol p*bo p (‖P-Q‖^2))) :=
 cou (f:=G p P) (by unfold G;fun_prop) (by fun_prop) (fun _=>exp_nonneg _) (fun _=>norm_nonneg _) h one_pos P Q fun t=>(gg (q:=t^2) (by positivity) P Q).c (fun _=>rfl) (one_mul _)
lemma c2 {p q} (h:0< p) (k:0< q) (P Q):HI (fun z:Space×Space=>G p P z.1*G q Q z.2/‖z.2-z.1‖) (vol p*vol q*bo (p*q/(p+q)) (‖P-Q‖^2)) := by
 have v {a b c d:ℝ} (h:0< a) (k:0< c) (e:a*b=c*d):vol a*vol b=vol c*vol d := by
  simp only [vol,←mul_pow];/-> ⊢ (√(π / a) * √(π / b)) ^ 3 = (√(π / c) * √(π / d)) ^ 3 -/ rw [←sqrt_mul (by positivity),←sqrt_mul (by positivity),div_mul_div_comm,div_mul_div_comm,e]
 rw [v (c:=p+q) (d:=p*q/(p+q)) h (by positivity) (by field_simp),mul_assoc]
 --> ⊢ HI … (vol (p + q) * (vol (p * q / (p + q)) * bo (p * q / (p + q)) (‖P - Q‖ ^ 2)))
 refine cou (by unfold G;fun_prop) (by fun_prop) (fun _=>by unfold G;positivity) (fun _=>norm_nonneg _) (by positivity) (by unfold vol;positivity) P Q fun t=>?_
 --> t : ℝ
 --> ⊢ HI (fun x => G p P x.1 * G q Q x.2 * rexp (-(t ^ 2 * ‖x.2 - x.1‖ ^ 2))) (vol (p + q) * (G (p * q / (p + q) * t ^ 2 / (p * q / (p + q) + t ^ 2)) Q P * vol (p * q / (p + q) + t ^ 2)))
 have a (x):HI (fun y=>G p P x*G q Q y*exp (-(t^2*‖y-x‖^2))) (vol (q+t^2)*(G p P x*G (q*t^2/(q+t^2)) Q x)) :=
  ((gg (p:=q) (q:=t^2) (by positivity) Q x).m (G p P x)).c (fun _=>mul_assoc _ _ _) (by simp only [G,norm_sub_rev Q];/-> x : Space  ⊢ vol (q + t ^ 2) * (rexp (-(p * ‖x - P‖ ^ 2)) * rexp (-(q * t ^ 2 / (q + t ^ 2) * ‖x - Q‖ ^ 2))) = rexp (-(p * ‖x - P‖ ^ 2)) * (rexp (-(q * t ^ 2 / (q + t ^ 2) * ‖x - Q‖ ^ 2)) * vol (q + t ^ 2)) -/ ring)
 have b:=(gg (p:=p) (q:=q*t^2/(q+t^2)) (by positivity) P Q).m (vol (q+t^2))
 --> b : HI (fun x => vol (q + t ^ 2) * (G p P x * G (q * t ^ 2 / (q + t ^ 2)) Q x)) (vol (q + t ^ 2) * (G (p * (q * t ^ 2 / (q + t ^ 2)) / (p + q * t ^ 2 / (q + t ^ 2))) Q P * vol (p + q * t ^ 2 / (q + t ^ 2))))
 have i:=ton (f:=fun z:Space×Space=>G p P z.1*G q Q z.2*exp (-(t^2*‖z.2-z.1‖^2))) (by unfold G;fun_prop) (fun _=>by unfold G;positivity) (fun x=>(a x).i) (fun x=>(a x).e) b.i
 --> i : Integrable (fun z => G p P z.1 * G q Q z.2 * rexp (-(t ^ 2 * ‖z.2 - z.1‖ ^ 2))) (volume.prod volume)
 refine ⟨i,(integral_prod _ i).trans ?_⟩
 --> ⊢ ∫ (x : Space), ∫ (y : Space), G p P (x, y).1 * G q Q (x, y).2 * rexp (-(t ^ 2 * ‖(x, y).2 - (x, y).1‖ ^ 2)) ∂volume ∂volume = vol (p + q) * …
 simp only [(a _).e];rw [b.e,mul_left_comm,mul_left_comm (vol (p+q))];congr 1
 --> ⊢ G (p * (q * t ^ 2 / (q + t ^ 2)) / (p + q * t ^ 2 / (q + t ^ 2))) Q P = …
 · congr 1;field_simp;/-> ⊢ t ^ 2 * (p * q + t ^ 2 * (p + q)) = t ^ 2 * (p * (q + t ^ 2) + q * t ^ 2) -/ ring
 --> ⊢ vol (q + t ^ 2) * vol (p + q * t ^ 2 / (q + t ^ 2)) = vol (p + q) * vol (p * q / (p + q) + t ^ 2)
 · exact v (by positivity) (by positivity) (by field_simp;/-> ⊢ (q + t ^ 2) * p + q * t ^ 2 = q * p + t ^ 2 * (p + q) -/ ring)
def vec (f:ℕ→ℝ):Space := WithLp.toLp 2 fun k=>f k
lemma vn (f g):‖vec f-vec g‖^2=∑k∈range 3,(f k-g k)^2 := by rw [ns,sum_range];rfl
def R (A:ℕ) := vec (pos A)
def ga (i:ℕ) := G (al i) (vec (ce i))
def orb (a:ℕ) (x:Space) := ∑i∈range 40,co a i*ga i x
def od (a:ℕ) (k:Fin 3) (x:Space) := ∑i∈range 40,co a i*(-2*al i*(x k-ce i k)*ga i x)
def AP := ∀i<40,0< al i
lemma ap (h:AP) {i j} (a:i∈range 40) (b:j∈range 40):0< al i+al j := add_pos (h i (mem_range.1 a)) (h j (mem_range.1 b))
lemma gaa {i j} (h:0< al i+al j) (x):ga i x*ga j x=kk i j*G (al i+al j) (vec (pc i j)) x := by
 unfold ga;rw [gm h];congr 1
 --> ⊢ G (al i * al j / (al i + al j)) (vec (ce j)) (vec (ce i)) = kk i j
 · rw [G,vn];/-> ⊢ rexp (-(al i * al j / (al i + al j) * ∑ k ∈ range 3, (ce i k - ce j k) ^ 2)) = kk i j -/ rfl
 --> ⊢ G (al i + al j) ((al i + al j)⁻¹ • (al i • vec (ce i) + al j • vec (ce j))) x = G (al i + al j) (vec (pc i j)) x
 · congr 1;ext k;simp [vec,pc];/-> k : Fin 3  ⊢ (al i + al j)⁻¹ * (al i * ce i ↑k) + (al i + al j)⁻¹ * (al j * ce j ↑k) = (al i * ce i ↑k + al j * ce j ↑k) / (al i + al j) -/ ring
lemma bil {X} [MeasureSpace X] (a b) (f:ℕ→X→ℝ) (w:X→ℝ) (v:ℕ→ℕ→ℝ) (h:∀i∈range 40,∀j∈range 40,HI (fun x=>f i x*f j x*w x) (v i j)):HI (fun x=>(∑i∈range 40,co a i*f i x)*(∑i∈range 40,co b i*f i x)*w x) (∑i∈range 40,∑j∈range 40,co a i*co b j*v i j) := by
 refine (HI.s _ fun i p=>HI.s _ fun j q=>(h i p j q).m _).c (fun x=>?_) rfl
 --> x : X  ⊢ … = ∑ i ∈ range 40, ∑ i_1 ∈ range 40, co a i * co b i_1 * (f i x * f i_1 x * w x)
 rw [sum_mul_sum];simp only [sum_mul];congr! 2;/-> a✝¹ : x✝¹ ∈ range 40;  a✝ : x✝ ∈ range 40  ⊢ co a x✝¹ * f x✝¹ x * (co b x✝ * f x✝ x) * w x = co a x✝¹ * co b x✝ * (f x✝¹ x * f x✝ x * w x) -/ ring
def ip (u v:ℕ→ℝ) := ∑i∈range 40,∑j∈range 40,u i*v j*ov i j
lemma ips (u v):ip u v=ip v u := by
 unfold ip;rw [sum_comm];refine sum_congr rfl fun i _=>sum_congr rfl fun j _=>?_
 --> i : ℕ;  x✝¹ : i ∈ range 40;  j : ℕ;  x✝ : j ∈ range 40  ⊢ u j * v i * ov j i = v i * u j * ov i j
 simp only [ov,kk,add_comm (al j),mul_comm (al j),sub_sq_comm (ce j _),mul_comm (u j)]
lemma gS (s a):gs (s+1) a=fun m=>gs s a m-(if s+1≤ a then ip (gs s a) (gs s s)/ip (gs s s) (gs s s) else 0)*gs s s m := by
 ext m;rw [gs];/-> m : ℕ  ⊢ (if s + 1 = 0 then c0 a m else gs (s + 1 - 1) a m - (if s + 1 ≤ a then (∑ i ∈ range 40, ∑ j ∈ range 40, gs (s + 1 - 1) a i * gs (s + 1 - 1) (s + 1 - 1) j * ov i j) / ∑ i ∈ range 40, ∑ j ∈ range 40, gs (s + 1 - 1) (s + 1 - 1) i * gs (s + 1 - 1) (s + 1 - 1) j * ov i j else 0) * gs (s + 1 - 1) (s + 1 - 1) m) = … -/ simp [ip]
lemma gF (a s) (h:a≤ s):gs s a=gs a a := by
 induction s,h using Nat.le_induction with
 --> ⊢ gs a a = gs a a
 | base=>rfl
 --> k : gs s a = gs a a  ⊢ gs (s + 1) a = gs a a
 | succ s h k=>rw [gS,if_neg (by omega)];/-> ⊢ (fun m => gs s a m - 0 * gs s s m) = gs a a -/ simp [k]
lemma gO (H:∀a<6,0< nn a) (s) (h:s≤6):∀a b,b< s→b< a→ip (gs s a) (gs b b)=0 := by
 have l (u v w:ℕ→ℝ) (c:ℝ):ip (fun m=>u m-c*v m) w=ip u w-c*ip v w := by simp only [ip,sub_mul,sum_sub_distrib,mul_sum,mul_assoc]
 induction s with
 --> h : 0 ≤ 6  ⊢ ∀ (a b : ℕ), b < 0 → b < a → ip (gs 0 a) (gs b b) = 0
 | zero=>simp
 | succ s k=>
  --> k : s ≤ 6 → ∀ (a b : ℕ), b < s → b < a → ip (gs s a) (gs b b) = 0;  h : s + 1 ≤ 6
  --> ⊢ ∀ (a b : ℕ), b < s + 1 → b < a → ip (gs (s + 1) a) (gs b b) = 0
  intro a b p q;rw [gS,l]
  --> a b : ℕ;  p : b < s + 1;  q : b < a
  --> ⊢ ip (gs s a) (gs b b) - (if s + 1 ≤ a then ip (gs s a) (gs s s) / ip (gs s s) (gs s s) else 0) * ip (gs s s) (gs b b) = 0
  by_cases e:b=s
  --> e : b = s
  · subst e
    --> k : b ≤ 6 → ∀ (a b_1 : ℕ), b_1 < b → b_1 < a → ip (gs b a) (gs b_1 b_1) = 0;  h : b + 1 ≤ 6
    --> p : b < b + 1
    --> ⊢ ip (gs b a) (gs b b) - (if b + 1 ≤ a then ip (gs b a) (gs b b) / ip (gs b b) (gs b b) else 0) * ip (gs b b) (gs b b) = 0
    have:0< ip (gs 6 b) (gs 6 b) := H b h
    rw [gF b 6 (by omega)] at this
    --> this : 0 < ip (gs b b) (gs b b)
    rw [if_pos (by omega)];field_simp;/-> ⊢ ip (gs b a) (gs b b) * (1 - 1) = 0 -/ ring
  --> e : ¬b = s
  · rw [k (by omega) a b (by omega) q,k (by omega) s b (by omega) (by omega)];/-> ⊢ 0 - (if s + 1 ≤ a then ip (gs s a) (gs s s) / ip (gs s s) (gs s s) else 0) * 0 = 0 -/ simp
lemma oO (h:AP) (H:∀a<6,0< nn a) (a b) (p:a<6) (q:b<6):HI (fun x=>orb a x*orb b x) (if a=b then 1 else 0) := by
 refine (bil a b ga (fun _=>1) ov fun i p j q=>((g3 (ap h p q) (vec (pc i j))).m (kk i j)).c (fun x=>by rw [gaa (ap h p q),mul_one]) rfl).c (fun _=>(mul_one _).symm) ?_
 --> ⊢ (if a = b then 1 else 0) = ∑ i ∈ range 40, ∑ j ∈ range 40, co a i * co b j * ov i j
 trans ip (gs 6 a) (gs 6 b)/(√(nn a)*√(nn b))
 --> ⊢ (if a = b then 1 else 0) = ip (gs 6 a) (gs 6 b) / (√(nn a) * √(nn b))
 · rcases lt_trichotomy a b with e|e|e
   --> e : a < b
   · rw [ips,gF a 6 p.le,gO H 6 le_rfl b a p e];/-> ⊢ (if a = b then 1 else 0) = 0 / (√(nn a) * √(nn b)) -/ simp [e.ne]
   --> e : a = b
   · subst e;rw [if_pos rfl,mul_self_sqrt (H a p).le];/-> q : a < 6  ⊢ 1 = ip (gs 6 a) (gs 6 a) / nn a -/ exact (div_self (H a p).ne').symm
   --> e : b < a
   · rw [gF b 6 q.le,gO H 6 le_rfl a b q e];simp [e.ne']
 --> ⊢ ip (gs 6 a) (gs 6 b) / (√(nn a) * √(nn b)) = ∑ i ∈ range 40, ∑ j ∈ range 40, co a i * co b j * ov i j
 · simp only [ip,sum_div,co];congr! 2;/-> a✝¹ : x✝¹ ∈ range 40;  a✝ : x✝ ∈ range 40  ⊢ gs 6 a x✝¹ * gs 6 b x✝ * ov x✝¹ x✝ / (√(nn a) * √(nn b)) = gs 6 a x✝¹ / √(nn a) * (gs 6 b x✝ / √(nn b)) * ov x✝¹ x✝ -/ ring
lemma oK (h:AP) (a k):HI (fun x=>od a k x*od a k x) (KI a k) := by
 refine (bil a a (fun i x=>-2*al i*(x k-ce i k)*ga i x) (fun _=>1) (ki · · k) fun i p j q=>?_).c (fun _=>(mul_one _).symm) rfl
 --> i : ℕ;  p : i ∈ range 40;  j : ℕ;  q : j ∈ range 40
 --> ⊢ HI (fun x => -2 * al i * (x.ofLp k - ce i ↑k) * ga i x * (-2 * al j * (x.ofLp k - ce j ↑k) * ga j x) * 1) (ki i j ↑k)
 refine ((g32 (ap h p q) (vec (pc i j)) k (ce i k) (ce j k)).m (4*al i*al j*kk i j)).c (fun x=>?_) ?_
 --> x : Space
 --> ⊢ … = 4 * al i * al j * kk i j * ((x.ofLp k - ce i ↑k) * (x.ofLp k - ce j ↑k) * G (al i + al j) (vec (pc i j)) x)
 · linear_combination 4*al i*al j*(x k-ce i k)*(x k-ce j k)*gaa (ap h p q) x
 --> ⊢ ki i j ↑k = 4 * al i * al j * kk i j * ((1 / (2 * (al i + al j)) + ((vec (pc i j)).ofLp k - ce i ↑k) * ((vec (pc i j)).ofLp k - ce j ↑k)) * vol (al i + al j))
 · simp only [ki,ov,vec];/-> ⊢ 4 * al i * al j * (kk i j * vol (al i + al j)) * (1 / (2 * (al i + al j)) + (pc i j ↑k - ce i ↑k) * (pc i j ↑k - ce j ↑k)) = 4 * al i * al j * kk i j * ((1 / (2 * (al i + al j)) + (pc i j ↑k - ce i ↑k) * (pc i j ↑k - ce j ↑k)) * vol (al i + al j)) -/ ring
lemma oN (h:AP) (a b A):HI (fun x=>orb a x*orb b x/‖x-R A‖) (∑i∈range 40,∑j∈range 40,co a i*co b j*nu i j A) :=
 bil a b ga (fun x=>‖x-R A‖⁻¹) _ fun i p j q=>((c1 (ap h p q) (vec (pc i j)) (R A)).m (kk i j)).c (fun x=>by rw [gaa (ap h p q)];ring) (by rw [R,vn,nu,ov];/-> ⊢ kk i j * vol (al i + al j) * bo (al i + al j) (∑ k ∈ range 3, (pc i j k - pos A k) ^ 2) = kk i j * (1 * (vol (al i + al j) * bo (al i + al j) (∑ k ∈ range 3, (pc i j k - pos A k) ^ 2))) -/ ring)
lemma oE (h:AP) (a b c d):HI (fun z:Space×Space=>orb a z.1*orb b z.1*(orb c z.2*orb d z.2/‖z.2-z.1‖)) (ER a b c d) := by
 refine bil a b (fun i (z:Space×Space)=>ga i z.1) _ _ fun i p j q=>?_
 --> i : ℕ;  p : i ∈ range 40;  j : ℕ;  q : j ∈ range 40
 --> ⊢ HI (fun x => ga i x.1 * ga j x.1 * (orb c x.2 * orb d x.2 / ‖x.2 - x.1‖)) (∑ m ∈ range 40, ∑ n ∈ range 40, co c m * co d n * er i j m n)
 refine (bil c d (fun i (z:Space×Space)=>ga i z.2) (fun z=>ga i z.1*ga j z.1/‖z.2-z.1‖) (er i j) fun m r n s=>?_).c (fun _=>by unfold orb;ring) rfl
 --> m : ℕ;  r : m ∈ range 40;  n : ℕ;  s : n ∈ range 40
 --> ⊢ HI (fun x => ga m x.2 * ga n x.2 * (ga i x.1 * ga j x.1 / ‖x.2 - x.1‖)) (er i j m n)
 exact ((c2 (ap h p q) (ap h r s) (vec (pc i j)) (vec (pc m n))).m (kk i j*kk m n)).c (fun x=>by rw [gaa (ap h p q),gaa (ap h r s)];ring) (by rw [vn,er,ov,ov];/-> ⊢ kk i j * vol (al i + al j) * (kk m n * vol (al m + al n)) * bo ((al i + al j) * (al m + al n) / (al i + al j + (al m + al n))) (∑ k ∈ range 3, (pc i j k - pc m n k) ^ 2) = kk i j * kk m n * (vol (al i + al j) * vol (al m + al n) * bo ((al i + al j) * (al m + al n) / (al i + al j + (al m + al n))) (∑ k ∈ range 3, (pc i j k - pc m n k) ^ 2)) -/ ring)
abbrev I := Fin 12
abbrev X := I→Space
lemma two {f:I→Space→ℝ} {a:I→ℝ} (h:∀i,HI (f i) (a i)) {i j:I} (n:j≠i) {g:Space×Space→ℝ} {b} (k:HI g b):HI (fun x:X=>g (x i,x j)*∏l∈(univ.erase i).erase j,f l (x l)) (b*∏l∈(univ.erase i).erase j,a l) := by
 obtain ⟨j,rfl⟩:=Fin.exists_succAbove_eq n
 --> j : Fin 11;  n : Fin.succAbove i j ≠ i
 --> ⊢ HI (fun x => g (x i, x (Fin.succAbove i j)) * ∏ l ∈ (univ.erase i).erase (Fin.succAbove i j), f l (x l)) (b * ∏ l ∈ (univ.erase i).erase (Fin.succAbove i j), a l)
 have u {n} (i:Fin (n+1)):univ.erase i=univ.image i.succAbove := by ext;/-> ⊢ a✝ ∈ univ.erase i ↔ a✝ ∈ image i.succAbove univ -/ simp
 have e (F:I→ℝ):∏l∈(univ.erase i).erase (i.succAbove j),F l=∏l,F (i.succAbove (j.succAbove l)) := by
  rw [u,←image_erase Fin.succAbove_right_injective,u,prod_image Fin.succAbove_right_injective.injOn,prod_image Fin.succAbove_right_injective.injOn]
 simp only [e]
 --> ⊢ HI (fun x => g (x i, x (Fin.succAbove i j)) * ∏ l, f (Fin.succAbove i (j.succAbove l)) (x (Fin.succAbove i (j.succAbove l)))) (b * ∏ l, a (Fin.succAbove i (j.succAbove l)))
 have A:=(k.pr (HI.pi fun l=>h (i.succAbove (j.succAbove l)))).t (volume_preserving_prodAssoc.symm _)
 --> A : HI (fun y => g (MeasurableEquiv.prodAssoc.symm y).1 * ∏ i_1, f (Fin.succAbove i (j.succAbove i_1)) ((MeasurableEquiv.prodAssoc.symm y).2 i_1)) (b * ∏ i_1, a (Fin.succAbove i (j.succAbove i_1)))
 have B:=A.t (e:=(MeasurableEquiv.refl Space).prodCongr (MeasurableEquiv.piFinSuccAbove (fun _=>Space) j)) ((MeasurePreserving.id volume).prod (volume_preserving_piFinSuccAbove (fun _=>Space) j))
 --> B : HI (fun y => g (MeasurableEquiv.prodAssoc.symm (((MeasurableEquiv.refl Space).prodCongr (MeasurableEquiv.piFinSuccAbove (fun x => Space) j)) y)).1 * ∏ i_1, f (Fin.succAbove i (j.succAbove i_1)) ((MeasurableEquiv.prodAssoc.symm (((MeasurableEquiv.refl Space).prodCongr (MeasurableEquiv.piFinSuccAbove (fun x => Space) j)) y)).2 i_1)) (b * ∏ i_1, a (Fin.succAbove i (j.succAbove i_1)))
 exact B.t (volume_preserving_piFinSuccAbove (fun _=>Space) i)
def ev (i:I) (k:Fin 3):X := Pi.single i (EuclideanSpace.single k 1)
def V (x:X) := (∑i,∑j,1/‖x j-x i‖)/2-∑A∈range 6,Z A*∑i,1/‖x i-R A‖+nr
abbrev M := molecule 12 6 nuclei
lemma sd (A B):√(dd A B)=‖R A-R B‖ := by rw [dd,←vn,sqrt_sq (norm_nonneg _)];/-> ⊢ ‖vec (pos A) - vec (pos B)‖ = ‖R A - R B‖ -/ rfl
lemma pot (x):M.potential x=V x := by
 have n:nuclei=[0,1,2,3,4,5].map fun A=>(Z A,R A) := by
  have this (f):vec f=!₂[f 0,f 1,f 2] := by ext k;/-> k : Fin 3  ⊢ (vec f).ofLp k = !₂[f 0, f 1, f 2].ofLp k -/ fin_cases k <;> rfl
  simp [nuclei,Z,R,this,pos]
 have a:nuclearRepulsion nuclei=nr := by
  simp only [nr,sum_range_succ,sd];simp [n,nuclearRepulsion];ring
 have b:∑i,∑j,1/‖x j-x i‖=(∑i,∑j,if j< i then 1/‖x i-x j‖ else 0)*2 := by
  rw [mul_two];conv_rhs=>arg 2;rw [sum_comm]
  --> ⊢ ∑ i, ∑ j, 1 / ‖x j - x i‖ = … + ∑ y, ∑ x_1, if y < x_1 then 1 / ‖x x_1 - x y‖ else 0
  simp only [←sum_add_distrib];refine sum_congr rfl fun i _=>sum_congr rfl fun j _=>?_
  --> i : Fin 12;  x✝¹ : i ∈ univ;  j : Fin 12;  x✝ : j ∈ univ
  --> ⊢ 1 / ‖x j - x i‖ = (if j < i then 1 / ‖x i - x j‖ else 0) + if i < j then 1 / ‖x j - x i‖ else 0
  rcases lt_trichotomy i j with h|h|h
  --> h : i < j
  · simp [h,h.not_gt]
  --> h : i = j
  · simp [h]
  --> h : j < i
  · simp [h,h.not_gt,norm_sub_rev]
 simp only [←sum_filter,filter_gt_eq_Iio] at b
 --> b : ∑ i, ∑ j, 1 / ‖x j - x i‖ = (∑ x_1, ∑ x_2 < x_1, 1 / ‖x x_1 - x x_2‖) * 2
 simp only [M,molecule,V,a,b,coulomb,sum_sub_distrib];congr 2
 --> ⊢ ∑ x_1, ∑ j < x_1, 1 / ‖x x_1 - x j‖ = (∑ x_1, ∑ j < x_1, 1 / ‖x x_1 - x j‖) * 2 / 2
 · ring
 --> ⊢ ∑ x_1, (List.map (fun n => n.1 / ‖x x_1 - n.2‖) nuclei).sum = ∑ A ∈ range 6, Z A * ∑ i, 1 / ‖x i - R A‖
 · simp only [mul_sum];rw [sum_comm];congr! 1;simp [n,sum_range_succ];/-> x✝ : Fin 12;  a✝ : x✝ ∈ univ  ⊢ Z 0 / ‖x x✝ - R 0‖ + (Z 1 / ‖x x✝ - R 1‖ + (Z 2 / ‖x x✝ - R 2‖ + (Z 3 / ‖x x✝ - R 3‖ + (Z 4 / ‖x x✝ - R 4‖ + Z 5 / ‖x x✝ - R 5‖)))) = Z 0 * ‖x x✝ - R 0‖⁻¹ + Z 1 * ‖x x✝ - R 1‖⁻¹ + Z 2 * ‖x x✝ - R 2‖⁻¹ + Z 3 * ‖x x✝ - R 3‖⁻¹ + Z 4 * ‖x x✝ - R 4‖⁻¹ + Z 5 * ‖x x✝ - R 5‖⁻¹ -/ ring
def ED (f:X→ℝ) (x:X) := (∑k,∑i,fderiv ℝ f x (ev i k)^2)/2+V x*f x^2
lemma en (f):M.energy f=∫x,ED f x := by
 simp only [Particles.energy,pot,ED,kinetic];congr! 3
 --> x✝ : Fin 12 → Space
 --> ⊢ ∑ i, ∑ k, (fderiv ℝ f x✝) (Pi.single i (EuclideanSpace.single k 1)) ^ 2 / (2 * M.mass i) = (∑ k, ∑ i, (fderiv ℝ f x✝) (ev i k) ^ 2) / 2
 rw [sum_comm];/-> ⊢ ∑ y, ∑ x, (fderiv ℝ f x✝) (Pi.single x (EuclideanSpace.single y 1)) ^ 2 / (2 * M.mass x) = … -/ simp [M,molecule,ev,sum_div]
lemma dq (x P:Space) (k):HasDerivAt (fun t:ℝ=>‖x+t•EuclideanSpace.single k 1-P‖^2) (2*(x k-P k)) 0 :=
 (((((hasDerivAt_id' (0:ℝ)).smul_const (EuclideanSpace.single k (1:ℝ))).const_add x).sub_const P).norm_sq).congr_deriv (by simp [EuclideanSpace.inner_single_right])
lemma VI {f:X→ℝ} {c} {a:I→I→ℝ} {b:ℕ→I→ℝ} (h:HI f c) (p:∀i j,HI (fun x=>f x/‖x j-x i‖) (a i j)) (q:∀A i,HI (fun x=>f x/‖x i-R A‖) (b A i)):HI (fun x=>V x*f x) ((∑i,∑j,a i j)/2-∑A∈range 6,Z A*∑i,b A i+nr*c) :=
 ((((HI.s _ fun i _=>HI.s _ fun j _=>p i j).d 2).sub (HI.s _ fun A _=>(HI.s _ fun i _=>q A i).m (Z A))).add (h.m nr)).c (fun x=>by simp only [V,add_mul,sub_mul,div_mul_eq_mul_div,sum_mul,mul_assoc,one_mul]) rfl
abbrev Pm := Equiv.Perm I
def SG:Finset Pm := @Finset.filter _ (fun s:Pm=>∀i,(s i).val/6=i.val/6) _ (@univ _ (Fintype.ofFinite _))
lemma mS {s:Pm}:s∈SG↔∀i,(s i).val/6=i.val/6 := by simp [SG]
attribute [irreducible] SG
def sg (s:Pm):ℝ := (s.sign:ℤ)
lemma sg2 (s):sg s*sg s=1 := by unfold sg;rcases Int.units_eq_one_or s.sign with h|h <;> simp [h]
lemma sgw (s) {i j:I} (h:i≠j):sg (s*Equiv.swap i j)= -sg s := by simp [sg,h]
lemma mw {s} (h:s∈SG) (i j:I):s*Equiv.swap i j∈SG↔i.val/6=j.val/6 := by
 simp only [mS,Equiv.Perm.mul_apply,mS.1 h];constructor
 --> ⊢ (∀ (i_1 : I), ↑((Equiv.swap i j) i_1) / 6 = ↑i_1 / 6) → ↑i / 6 = ↑j / 6
 · intro k;/-> k : ∀ (i_1 : I), ↑((Equiv.swap i j) i_1) / 6 = ↑i_1 / 6 -/ simpa using k j
 --> ⊢ ↑i / 6 = ↑j / 6 → ∀ (i_1 : I), ↑((Equiv.swap i j) i_1) / 6 = ↑i_1 / 6
 · intro k l;rw [Equiv.swap_apply_def];/-> k : ↑i / 6 = ↑j / 6;  l : I  ⊢ ↑(if l = i then j else if l = j then i else l) / 6 = ↑l / 6 -/ split_ifs <;> simp_all
def o (a:I) := orb (a.val%6)
def ps (x:X) := ∑s∈SG,sg s*∏i,o (s i) (x i)
lemma pau:Pauli 6 ps := by
 intro i j n h x
 --> i j : Fin 12;  n : i ≠ j;  h : ↑i < 6 ↔ ↑j < 6;  x : Fin 12 → Space
 --> ⊢ ps (x ∘ ⇑(Equiv.swap i j)) = -ps x
 have e:i.val/6=j.val/6 := by omega
 unfold ps;rw [←sum_neg_distrib]
 --> ⊢ ∑ s ∈ SG, sg s * ∏ i_1, o (s i_1) ((x ∘ ⇑(Equiv.swap i j)) i_1) = ∑ x_1 ∈ SG, -(sg x_1 * ∏ i, o (x_1 i) (x i))
 refine sum_nbij' (·*Equiv.swap i j) (·*Equiv.swap i j) (fun s h=>(mw h i j).2 e) (fun s h=>(mw h i j).2 e) (by simp) (by simp) fun s _=>?_
 --> s : Pm;  x✝ : s ∈ SG  ⊢ … = -(sg (s * Equiv.swap i j) * ∏ i_1, o ((s * Equiv.swap i j) i_1) (x i_1))
 rw [sgw s n,←Equiv.prod_comp (Equiv.swap i j)];/-> ⊢ sg s * ∏ i_1, o (s ((Equiv.swap i j) i_1)) ((x ∘ ⇑(Equiv.swap i j)) ((Equiv.swap i j) i_1)) = -(-sg s * …) -/ simp
lemma sqI (f:Pm→X→ℝ) (w:X→ℝ) (v:Pm→Pm→ℝ) (u:Pm→ℝ) (h:∀s∈SG,∀t∈SG,HI (fun x=>f s x*f t x/w x) (v s t)) (k:∀s∈SG,∑t∈SG,sg s*sg t*v s t=u s):HI (fun x=>(∑s∈SG,sg s*f s x)^2/w x) (∑s∈SG,u s) := by
 refine (HI.s _ fun s p=>HI.s _ fun t q=>(h s p t q).m (sg s*sg t)).c (fun x=>?_) (sum_congr rfl k).symm
 --> x : X
 --> ⊢ (∑ s ∈ SG, sg s * f s x) ^ 2 / w x = ∑ i ∈ SG, ∑ i_1 ∈ SG, sg i * sg i_1 * (f i x * f i_1 x / w x)
 rw [sq,sum_mul_sum];simp only [sum_div];/-> ⊢ ∑ x_1 ∈ SG, ∑ i ∈ SG, sg x_1 * f x_1 x * (sg i * f i x) / w x = … -/ exact sum_congr rfl fun _ _=>sum_congr rfl fun _ _=>by ring
def OO := ∀s∈SG,∀t∈SG,∀i,HI (fun x=>o (s i) x*o (t i) x) (if s i=t i then 1 else 0)
lemma s1 (O:OO) (i:I) (f:I→Space→ℝ) (w:Space→ℝ) (u:I→ℝ) (h:∀a b,Integrable fun x=>f a x*f b x/w x) (e:∀a,∫x,f a x*f a x/w x=u a):HI (fun x:X=>(∑s∈SG,sg s*(f (s i) (x i)*∏j∈univ.erase i,o (s j) (x j)))^2/w (x i)) (∑s∈SG,u (s i)) := by
 refine sqI _ _ _ _ (fun s p t q=>(HI.one (O s p t q) i ⟨h (s i) (t i),rfl⟩).c (fun x=>by rw [prod_mul_distrib];ring) rfl) fun s p=>?_
 --> s : Pm;  p : s ∈ SG
 --> ⊢ ∑ t ∈ SG, sg s * sg t * ((∫ (x : Space), f (s i) x * f (t i) x / w x) * ∏ j ∈ univ.erase i, if s j = t j then 1 else 0) = u (s i)
 rw [sum_eq_single_of_mem s p]
 --> ⊢ sg s * sg s * ((∫ (x : Space), f (s i) x * f (s i) x / w x) * ∏ j ∈ univ.erase i, if s j = s j then 1 else 0) = u (s i)
 · simp [sg2,e]
 --> ⊢ ∀ b ∈ SG, b ≠ s → sg s * sg b * ((∫ (x : Space), f (s i) x * f (b i) x / w x) * ∏ j ∈ univ.erase i, if s j = b j then 1 else 0) = 0
 intro t _ n
 --> t : Pm;  a✝ : t ∈ SG;  n : t ≠ s
 --> ⊢ sg s * sg t * ((∫ (x : Space), f (s i) x * f (t i) x / w x) * ∏ j ∈ univ.erase i, if s j = t j then 1 else 0) = 0
 rw [prod_boole,if_neg];/-> ⊢ sg s * sg t * ((∫ (x : Space), f (s i) x * f (t i) x / w x) * 0) = 0 -/ simp
 --> ⊢ ¬∀ i_1 ∈ univ.erase i, s i_1 = t i_1
 intro k;apply n;apply Equiv.ext;intro l
 --> k : ∀ i_1 ∈ univ.erase i, s i_1 = t i_1;  l : I  ⊢ t l = s l
 simp only [mem_erase,mem_univ,and_true] at k
 --> k : ∀ (i_1 : Fin 12), i_1 ≠ i → s i_1 = t i_1
 obtain ⟨m,hm⟩:=s.surjective (t l)
 --> m : I;  hm : s m = t l
 have:=k m;have:=k l;have:=t.injective (a₁:=m) (a₂:=l)
 --> this✝¹ : m ≠ i → s m = t m;  this✝ : l ≠ i → s l = t l;  this : t m = t l → m = l
 grind
lemma s2 (O:OO) (h:AP) (i j:I):HI (fun x=>ps x^2/‖x j-x i‖) (∑s∈SG,JK (s i) (s j)) := by
 by_cases n:j=i
 --> n : j = i
 · subst n;/-> ⊢ HI (fun x => ps x ^ 2 / ‖x j - x j‖) (∑ s ∈ SG, JK ↑(s j) ↑(s j)) -/ constructor <;> simp [JK]
 --> n : ¬j = i
 refine sqI (fun s x=>∏i,o (s i) (x i)) _ _ _ (fun s p t q=>(two (O s p t q) n (oE h ((s i).val%6) ((t i).val%6) ((s j).val%6) ((t j).val%6))).c (fun x=>?_) rfl) fun s p=>?_
 --> s : Pm;  p : s ∈ SG;  t : Pm;  q : t ∈ SG;  x : X
 --> ⊢ ((∏ i, o (s i) (x i)) * ∏ i, o (t i) (x i)) / ‖x j - x i‖ = orb (↑(s i) % 6) (x i, x j).1 * orb (↑(t i) % 6) (x i, x j).1 * (orb (↑(s j) % 6) (x i, x j).2 * orb (↑(t j) % 6) (x i, x j).2 / ‖(x i, x j).2 - (x i, x j).1‖) * ∏ l ∈ (univ.erase i).erase j, o (s l) (x l) * o (t l) (x l)
 · rw [←prod_mul_distrib,←mul_prod_erase _ _ (mem_univ i),←mul_prod_erase _ _ (mem_erase.2 ⟨n,mem_univ j⟩)];simp only [o];/-> ⊢ orb (↑(s i) % 6) (x i) * orb (↑(t i) % 6) (x i) * (orb (↑(s j) % 6) (x j) * orb (↑(t j) % 6) (x j) * ∏ x_1 ∈ (univ.erase i).erase j, orb (↑(s x_1) % 6) (x x_1) * orb (↑(t x_1) % 6) (x x_1)) / ‖x j - x i‖ = orb (↑(s i) % 6) (x i) * orb (↑(t i) % 6) (x i) * (orb (↑(s j) % 6) (x j) * orb (↑(t j) % 6) (x j) / ‖x j - x i‖) * ∏ l ∈ (univ.erase i).erase j, orb (↑(s l) % 6) (x l) * orb (↑(t l) % 6) (x l) -/ ring
 --> s : Pm;  p : s ∈ SG
 --> ⊢ ∑ t ∈ SG, sg s * sg t * (ER (↑(s i) % 6) (↑(t i) % 6) (↑(s j) % 6) (↑(t j) % 6) * ∏ l ∈ (univ.erase i).erase j, if s l = t l then 1 else 0) = JK ↑(s i) ↑(s j)
 have ne:s≠s*Equiv.swap i j := fun e=>n (by simpa using congrArg (fun t:Pm=>t j) e)
 have e (t:Pm):(∏l∈(univ.erase i).erase j,if s l=t l then (1:ℝ) else 0)=(if t=s then 1 else 0)+(if t=s*Equiv.swap i j then 1 else 0) := by
  have:(∀l∈(univ.erase i).erase j,s l=t l)↔t=s∨t=s*Equiv.swap i j := by
   simp only [mem_erase,mem_univ,and_true];constructor
   --> ⊢ (∀ (l : I), l ≠ j ∧ l ≠ i → s l = t l) → t = s ∨ t = s * Equiv.swap i j
   · intro k
     --> k : ∀ (l : I), l ≠ j ∧ l ≠ i → s l = t l
     have z (l) (e:l=i∨l=j):t l=s i∨t l=s j := by
      obtain ⟨m,hm⟩:=s.surjective (t l)
      --> m : I;  hm : s m = t l
      have:=k m;have:=t.injective (a₁:=m) (a₂:=l)
      --> this✝ : m ≠ j ∧ m ≠ i → s m = t m;  this : t m = t l → m = l
      grind
     have:=z i (.inl rfl);have:=z j (.inr rfl);have:=t.injective.ne n
     --> this✝¹ : t i = s i ∨ t i = s j;  this✝ : t j = s i ∨ t j = s j;  this : t j ≠ t i
     by_cases c:t i=s i
     --> c : t i = s i
     · left;apply Equiv.ext;intro l;have:=k l;/-> l : I;  this : l ≠ j ∧ l ≠ i → s l = t l  ⊢ t l = s l -/ grind
     --> c : ¬t i = s i
     · right;apply Equiv.ext;intro l;have:=k l;rw [Equiv.Perm.mul_apply,Equiv.swap_apply_def];/-> l : I;  this : l ≠ j ∧ l ≠ i → s l = t l  ⊢ t l = s (if l = i then j else if l = j then i else l) -/ grind
   --> ⊢ t = s ∨ t = s * Equiv.swap i j → ∀ (l : I), l ≠ j ∧ l ≠ i → s l = t l
   · rintro (e|e) l ⟨a,b⟩ <;> simp [e,Equiv.swap_apply_def,a,b]
  rw [prod_boole];simp only [this];clear this;/-> ⊢ (if t = s ∨ t = s * Equiv.swap i j then 1 else 0) = … -/ split_ifs <;> grind
 simp only [e,mul_add,sum_add_distrib,mul_ite,mul_one,mul_zero,sum_ite_eq',p,mw p,sgw s (Ne.symm n)]
 --> ⊢ ((if True then sg s * sg s * ER (↑(s i) % 6) (↑(s i) % 6) (↑(s j) % 6) (↑(s j) % 6) else 0) + if ↑i / 6 = ↑j / 6 then sg s * -sg s * ER (↑(s i) % 6) (↑((s * Equiv.swap i j) i) % 6) (↑(s j) % 6) (↑((s * Equiv.swap i j) j) % 6) else 0) = JK ↑(s i) ↑(s j)
 simp [JK,Fin.val_inj,Ne.symm n,sg2,mS.1 p];/-> ⊢ (… + if ↑i / 6 = ↑j / 6 then -ER (↑(s i) % 6) (↑(s j) % 6) (↑(s j) % 6) (↑(s i) % 6) else 0) = ER (↑(s i) % 6) (↑(s i) % 6) (↑(s j) % 6) (↑(s j) % 6) - if ↑i / 6 = ↑j / 6 then ER (↑(s i) % 6) (↑(s j) % 6) (↑(s j) % 6) (↑(s i) % 6) else 0 -/ split_ifs <;> ring
@[fun_prop] lemma gac (i) (n:ℕ∞):ContDiff ℝ n (ga i) := (contDiff_const.mul ((contDiff_id.sub contDiff_const).norm_sq ℝ)).neg.exp
lemma psc:ContDiff ℝ (⊤:ℕ∞) ps := by unfold ps o orb;/-> ⊢ ContDiff ℝ ↑⊤ fun x => ∑ s ∈ SG, sg s * ∏ i, ∑ i_1 ∈ range 40, co (↑(s i) % 6) i_1 * ga i_1 (x i) -/ fun_prop
lemma psd' (x i k):fderiv ℝ ps x (ev i k)=∑s∈SG,sg s*(od ((s i).val%6) k (x i)*∏j∈univ.erase i,o (s j) (x j)) := by
 refine HasDerivAt.unique ((psc.differentiable (by simp) x).hasFDerivAt.hasLineDerivAt (ev i k)) (HasDerivAt.fun_sum fun s _=>HasDerivAt.const_mul _ ?_)
 --> s : Pm;  x✝ : s ∈ SG  ⊢ HasDerivAt (fun t => ∏ i_1, o (s i_1) ((x + t • ev i k) i_1)) … 0
 have e (t:ℝ):∏j,o (s j) ((x+t•ev i k) j)=o (s i) (x i+t•EuclideanSpace.single k 1)*∏j∈univ.erase i,o (s j) (x j) := by
  rw [←mul_prod_erase _ _ (mem_univ i)];/-> ⊢ o (s i) ((x + t • ev i k) i) * ∏ x_1 ∈ univ.erase i, o (s x_1) ((x + t • ev i k) x_1) = … -/ exact congrArg₂ _ (by simp [ev]) (prod_congr rfl fun j h=>by simp [ev,(mem_erase.1 h).1])
 simp only [e]
 --> ⊢ HasDerivAt (fun t => o (s i) (x i + t • EuclideanSpace.single k 1) * ∏ j ∈ univ.erase i, o (s j) (x j)) … 0
 unfold o orb od
 --> ⊢ HasDerivAt (fun t => (∑ i_1 ∈ range 40, co (↑(s i) % 6) i_1 * ga i_1 …) * ∏ j ∈ univ.erase i, ∑ i ∈ range 40, co (↑(s j) % 6) i * ga i (x j)) ((∑ i_1 ∈ range 40, co (↑(s i) % 6) i_1 * (-2 * al i_1 * ((x i).ofLp k - ce i_1 ↑k) * ga i_1 (x i))) * ∏ j ∈ univ.erase i, ∑ i ∈ range 40, co (↑(s j) % 6) i * ga i (x j)) 0
 refine HasDerivAt.mul_const (HasDerivAt.fun_sum fun m _=>HasDerivAt.const_mul _ ?_) _
 --> m : ℕ;  x✝ : m ∈ range 40
 --> ⊢ HasDerivAt (fun y => ga m (x i + y • EuclideanSpace.single k 1)) (-2 * al m * ((x i).ofLp k - ce m ↑k) * ga m (x i)) 0
 exact ((dq (x i) (vec (ce m)) k).const_mul (al m)).neg.exp.congr_deriv (by simp [ga,G,vec];/-> ⊢ rexp (-(al m * ‖x i - WithLp.toLp 2 fun k => ce m ↑k‖ ^ 2)) * (al m * (2 * ((x i).ofLp k - ce m ↑k))) = 2 * al m * ((x i).ofLp k - ce m ↑k) * rexp (-(al m * ‖x i - WithLp.toLp 2 fun k => ce m ↑k‖ ^ 2)) -/ ring)
lemma trial (h:AP) (H:∀a<6,0< nn a):∃c>0,HI (fun x=>ps x^2) c∧HI (ED ps) (c*upp)∧Integrable (fun x=>V x*ps x^2)∧∀k i,Integrable fun x=>fderiv ℝ ps x (ev i k)^2 := by
 have O:OO := fun s p t q i=>(oO h H ((s i).val%6) ((t i).val%6) (by omega) (by omega)).c (fun _=>rfl) (if_congr (by have:=mS.1 p i;have:=mS.1 q i;rw [Fin.ext_iff];constructor <;> intro _ <;> omega) rfl rfl)
 have oo (a b:I):=(oO h H (a.val%6) (b.val%6) (by omega) (by omega)).d 1
 --> oo : ∀ (a b : I), HI (fun x => orb (↑a % 6) x * orb (↑b % 6) x / 1) ((if ↑a % 6 = ↑b % 6 then 1 else 0) / 1)
 have e (x:X) (i) (s:Pm):=mul_prod_erase univ (fun j=>o (s j) (x j)) (mem_univ i)
 --> e : ∀ (x : X) (i : I) (s : Pm), o (s i) (x i) * ∏ x_1 ∈ univ.erase i, o (s x_1) (x x_1) = ∏ x_1, o (s x_1) (x x_1)
 have n:HI (fun x=>ps x^2) SG.card := (s1 O 0 o (fun _=>1) (fun _=>1) (fun a b=>(oo a b).i) fun a=>(oo a a).e.trans (by simp)).c (fun x=>by simp only [e,ps,div_one]) (by simp)
 have v:=VI n (s2 O h) fun A i=>(s1 O i o (‖·-R A‖) (fun a=>NU (a.val%6) A) (fun a b=>(oN h _ _ A).i) fun a=>(oN h _ _ A).e).c (fun x=>by simp only [e,ps]) rfl
 --> v : HI (fun x => V x * ps x ^ 2) ((∑ i, ∑ j, ∑ s ∈ SG, JK ↑(s i) ↑(s j)) / 2 - ∑ A ∈ range 6, Z A * ∑ i, ∑ s ∈ SG, NU (↑(s i) % 6) A + nr * ↑(#SG))
 have l (a k):MemLp (od a k) 2 := (memLp_two_iff_integrable_sq (Continuous.aestronglyMeasurable (by unfold od ga G;fun_prop))).2 (by simpa only [sq] using (oK h a k).i)
 have K (k:Fin 3) (i):HI (fun x=>fderiv ℝ ps x (ev i k)^2) (∑s∈SG,KI ((s i).val%6) k) :=
  (s1 O i (fun a=>od (a.val%6) k) (fun _=>1) (fun a=>KI (a.val%6) k) (fun a b=>((l _ k).integrable_mul (l _ k)).div_const 1) fun a=>by simpa using (oK h _ k).e).c (fun x=>by rw [psd',div_one]) rfl
 refine ⟨_,Nat.cast_pos.2 (card_pos.2 ⟨1,mS.2 fun _=>rfl⟩),n,(((HI.s univ fun k _=>HI.s univ fun i _=>K k i).d 2).add v).c (fun _=>rfl) ?_,v.i,fun k i=>(K k i).i⟩
 --> ⊢ ↑(#SG) * upp = (∑ i, ∑ i_1, ∑ s ∈ SG, KI (↑(s i_1) % 6) ↑i) / 2 + ((∑ i, ∑ j, ∑ s ∈ SG, JK ↑(s i) ↑(s j)) / 2 - ∑ A ∈ range 6, Z A * ∑ i, ∑ s ∈ SG, NU (↑(s i) % 6) A + nr * ↑(#SG))
 have a (f:ℕ→ℕ→ℝ) (k):∑i:I,∑s∈SG,f ((s i).val%6) k=SG.card*∑a∈range 12,f (a%6) k := by
  rw [sum_comm,sum_range,←nsmul_eq_mul,←sum_const];/-> ⊢ ∑ y ∈ SG, ∑ x, f (↑(y x) % 6) k = ∑ _x ∈ SG, ∑ i, f (↑i % 6) k -/ exact sum_congr rfl fun s _=>Equiv.sum_comp s fun i=>f (i.val%6) k
 have b:∑i:I,∑j:I,∑s∈SG,JK (s i) (s j)=SG.card*∑a∈range 12,∑b∈range 12,JK a b := by
  simp only [sum_comm (t:=SG),sum_range];rw [←nsmul_eq_mul,←sum_const]
  --> ⊢ ∑ y ∈ SG, ∑ x, ∑ x_1, JK ↑(y x) ↑(y x_1) = ∑ _x ∈ SG, ∑ i, ∑ i_1, JK ↑i ↑i_1
  exact sum_congr rfl fun s _=>Fintype.sum_equiv s _ _ fun i=>Fintype.sum_equiv s _ _ fun _=>rfl
 simp only [a KI,a NU,b,mul_left_comm (Z _),←mul_sum,upp,sum_range (n:=3)];/-> ⊢ ↑(#SG) * ((∑ i, ∑ a ∈ range 12, KI (a % 6) ↑i) / 2 + ((∑ a ∈ range 12, ∑ b ∈ range 12, JK a b) / 2 - ∑ A ∈ range 6, Z A * ∑ a ∈ range 12, NU (a % 6) A + nr)) = (↑(#SG) * ∑ i, ∑ a ∈ range 12, KI (a % 6) ↑i) / 2 + ((↑(#SG) * ∑ a ∈ range 12, ∑ b ∈ range 12, JK a b) / 2 - ↑(#SG) * ∑ i ∈ range 6, Z i * ∑ a ∈ range 12, NU (a % 6) i + nr * ↑(#SG)) -/ ring
lemma scl {E} (h:∀f,M.IsState f→E≤M.energy f) {f:X→ℝ} (d:ContDiff ℝ (⊤:ℕ∞) f) (s:HasCompactSupport f) (p:Pauli 6 f) (n:0<∫x,f x^2):E≤(∫x,ED f x)/∫x,f x^2 := by
 obtain ⟨c,e⟩:∃c:ℝ,c^2=(∫x,f x^2)⁻¹ := ⟨_,sq_sqrt (by positivity)⟩
 refine (h (fun x=>c*f x) ⟨by fun_prop,s.mul_left,fun i j a b x=>by simp [p i j a b x],by simp only [mul_pow,integral_const_mul,e,inv_mul_cancel₀ n.ne']⟩).trans_eq ?_
 --> ⊢ (M.energy fun x => c * f x) = (∫ (x : X), ED f x) / ∫ (x : X), f x ^ 2
 rw [en,div_eq_inv_mul,←e,←integral_const_mul];congr 1;ext x
 --> x : X  ⊢ ED (fun x => c * f x) x = c ^ 2 * ED f x
 simp [ED,fderiv_const_mul (d.differentiable (by simp) x),mul_pow,←mul_sum];/-> ⊢ (c ^ 2 * ∑ i, ∑ i_1, (fderiv ℝ f x) (ev i_1 i) ^ 2) / 2 + V x * (c ^ 2 * f x ^ 2) = c ^ 2 * ((∑ k, ∑ i, (fderiv ℝ f x) (ev i k) ^ 2) / 2 + V x * f x ^ 2) -/ ring
lemma upper (h:AP) (H:∀a<6,0< nn a) {E} (L:∀f,M.IsState f→E≤M.energy f):E≤ upp := by
 obtain ⟨c,c0,n,e,v,K⟩:=trial h H
 --> c : ℝ;  c0 : c > 0;  n : HI (fun x => ps x ^ 2) c;  e : HI (ED ps) (c * upp)
 --> v : Integrable (fun x => V x * ps x ^ 2) volume
 --> K : ∀ (k : Fin 3) (i : I), Integrable (fun x => (fderiv ℝ ps x) (ev i k) ^ 2) volume
 obtain ⟨b,d,s,b0,sy⟩:∃b:X→ℝ,ContDiff ℝ (⊤:ℕ∞) b∧HasCompactSupport b∧b 0=1∧∀(x:X) (s:Pm),b (x∘s)=b x := by
  let u:ContDiffBump (0:Space):=⟨1,2,one_pos,one_lt_two⟩
  refine ⟨fun x=>∏i,u (x i),contDiff_prod fun i _=>u.contDiff.comp (by fun_prop),.intro (isCompact_univ_pi fun _=>u.hasCompactSupport) fun x h=>?_,prod_eq_one fun _ _=>u.one_of_mem_closedBall (by simp [u]),fun x s=>Equiv.prod_comp s fun i=>u (x i)⟩
  --> x : X;  h : x ∉ Set.univ.pi fun x => tsupport ↑u  ⊢ ∏ i, ↑u (x i) = 0
  rw [Set.mem_univ_pi,not_forall] at h
  --> h : ∃ x_1, x x_1 ∉ tsupport ↑u
  obtain ⟨i,h⟩:=h;/-> i : I;  h : x i ∉ tsupport ↑u -/ exact prod_eq_zero (mem_univ i) (image_eq_zero_of_notMem_tsupport h)
 have bc:=d.continuous;have pc:=psc.continuous
 --> bc : Continuous b;  pc : Continuous ps
 have dc:=d.continuous_fderiv (by simp)
 --> dc : Continuous (fderiv ℝ b)
 obtain ⟨B,hB⟩:=s.exists_bound_of_continuous bc
 --> B : ℝ;  hB : ∀ (x : X), ‖b x‖ ≤ B
 choose C hC using fun k i=>(s.fderiv_apply ℝ (ev i k)).exists_bound_of_continuous (by fun_prop)
 --> C : Fin 3 → I → ℝ;  hC : ∀ (k : Fin 3) (i : I) (x : X), ‖(fderiv ℝ b x) (ev i k)‖ ≤ C k i
 let f (t:ℝ) (x:X):=b (t•x)*ps x
 have fd (t):ContDiff ℝ (⊤:ℕ∞) (f t) := ContDiff.mul (by fun_prop) psc
 have D (t x w):fderiv ℝ (f t) x w=b (t•x)*fderiv ℝ ps x w+ps x*(t*fderiv ℝ b (t•x) w) := by
  have:HasFDerivAt (f t) _ x:=((d.differentiable (by simp) _).hasFDerivAt.comp x ((hasFDerivAt_id x).const_smul t)).mul (psc.differentiable (by simp) x).hasFDerivAt
  --> this : HasFDerivAt (f t) ((b ∘ (t • id)) x • fderiv ℝ ps x + ps x • fderiv ℝ b ((t • id) x) ∘SL (t • ContinuousLinearMap.id ℝ X)) x
  rw [this.fderiv];/-> ⊢ ((b ∘ (t • id)) x • fderiv ℝ ps x + ps x • fderiv ℝ b ((t • id) x) ∘SL (t • ContinuousLinearMap.id ℝ X)) w = … -/ simp
 have q {a b:ℝ} (h:‖a‖≤ b):a^2≤ b^2 := sq_le_sq.2 (h.trans (le_abs_self _))
 have N:ContinuousAt (fun t=>∫x,f t x^2) 0 := continuousAt_of_dominated (.of_forall fun t=>((fd t).continuous.pow 2).aestronglyMeasurable) (.of_forall fun t=>.of_forall fun x=>by rw [norm_of_nonneg (sq_nonneg _),mul_pow];exact mul_le_mul_of_nonneg_right (q (hB _)) (sq_nonneg _)) (n.i.const_mul (B^2)) (.of_forall fun x=>by fun_prop)
 have T:ContinuousAt (fun t=>∫x,ED (f t) x) 0 := by
  refine continuousAt_of_dominated (bound:=fun x=>(∑k,∑i,2*(B^2*fderiv ℝ ps x (ev i k)^2+ps x^2*(1^2*C k i^2)))/2+B^2*‖V x*ps x^2‖) (.of_forall fun t=>Measurable.aestronglyMeasurable ?_) ?_ (((integrable_finset_sum _ fun k _=>integrable_finset_sum _ fun i _=>(((K k i).const_mul _).add (n.i.mul_const _)).const_mul 2).div_const 2).add (v.norm.const_mul _)) (.of_forall fun x=>by simp only [ED,D];apply Continuous.continuousAt;/-> x : X  ⊢ Continuous fun x_1 => (∑ x_2, ∑ x_3, (b (x_1 • x) * (fderiv ℝ ps x) (ev x_3 x_2) + ps x * (x_1 * (fderiv ℝ b (x_1 • x)) (ev x_3 x_2))) ^ 2) / 2 + V x * f x_1 x ^ 2 -/ fun_prop)
  --> t : ℝ  ⊢ Measurable (ED (f t))
  · unfold ED V;/-> ⊢ Measurable fun x => (∑ k, ∑ i, (fderiv ℝ (f t) x) (ev i k) ^ 2) / 2 + ((∑ i, ∑ j, 1 / ‖x j - x i‖) / 2 - ∑ A ∈ range 6, Z A * ∑ i, 1 / ‖x i - R A‖ + nr) * f t x ^ 2 -/ fun_prop
  --> ⊢ ∀ᶠ (x : ℝ) in 𝓝 0, ∀ᵐ (a : X), ‖ED (f x) a‖ ≤ (∑ k, ∑ i, 2 * (B ^ 2 * (fderiv ℝ ps a) (ev i k) ^ 2 + ps a ^ 2 * (1 ^ 2 * C k i ^ 2))) / 2 + B ^ 2 * ‖V a * ps a ^ 2‖
  filter_upwards [Metric.closedBall_mem_nhds (0:ℝ) one_pos] with t ht
  --> t : ℝ;  ht : t ∈ Metric.closedBall 0 1  ⊢ ∀ᵐ (a : X), ‖ED (f t) a‖ ≤ …
  refine .of_forall fun x=>norm_add_le_of_le ?_ ?_
  --> x : X
  --> ⊢ ‖(∑ k, ∑ i, (fderiv ℝ (f t) x) (ev i k) ^ 2) / 2‖ ≤ (∑ k, ∑ i, 2 * (B ^ 2 * (fderiv ℝ ps x) (ev i k) ^ 2 + ps x ^ 2 * (1 ^ 2 * C k i ^ 2))) / 2
  · rw [norm_of_nonneg (by positivity)];gcongr with k _ i _
    --> k : Fin 3;  a✝¹ : k ∈ univ;  i : I;  a✝ : i ∈ univ
    --> ⊢ (fderiv ℝ (f t) x) (ev i k) ^ 2 ≤ 2 * (B ^ 2 * (fderiv ℝ ps x) (ev i k) ^ 2 + ps x ^ 2 * (1 ^ 2 * C k i ^ 2))
    rw [D];refine add_sq_le.trans ?_;simp only [mul_pow]
    --> ⊢ 2 * (b (t • x) ^ 2 * (fderiv ℝ ps x) (ev i k) ^ 2 + ps x ^ 2 * (t ^ 2 * (fderiv ℝ b (t • x)) (ev i k) ^ 2)) ≤ …
    gcongr 2*(?_*_+_*(?_*?_));/-> ⊢ b (t • x) ^ 2 ≤ B ^ 2 -/ exacts [q (hB _),q (by simpa using ht),q (hC _ _ _)]
  --> x : X  ⊢ ‖V x * f t x ^ 2‖ ≤ B ^ 2 * ‖V x * ps x ^ 2‖
  · rw [mul_pow,mul_left_comm,norm_mul,norm_of_nonneg (sq_nonneg _)];gcongr ?_*_;exact q (hB _)
 have f0:f 0=ps := by simp [f,b0]
 simp only [ContinuousAt,f0,n.e,e.e] at N T
 --> N : Tendsto (fun t => ∫ (x : X), f t x ^ 2) (𝓝 0) (𝓝 c)
 --> T : Tendsto (fun t => ∫ (x : X), ED (f t) x) (𝓝 0) (𝓝 (c * upp))
 rw [←mul_div_cancel_left₀ upp c0.ne']
 --> ⊢ E ≤ c * upp / c
 apply ge_of_tendsto ((T.div N c0.ne').mono_left (nhdsWithin_le_nhds (s:={0}ᶜ)))
 --> ⊢ ∀ᶠ (c : ℝ) in 𝓝[≠] 0, E ≤ ((fun t => ∫ (x : X), ED (f t) x) / fun t => ∫ (x : X), f t x ^ 2) c
 filter_upwards [self_mem_nhdsWithin,nhdsWithin_le_nhds (N.eventually (lt_mem_nhds c0))] with t a p
 --> t : ℝ;  a : t ∈ {0}ᶜ;  p : 0 < ∫ (x : X), f t x ^ 2
 --> ⊢ E ≤ ((fun t => ∫ (x : X), ED (f t) x) / fun t => ∫ (x : X), f t x ^ 2) t
 refine scl L (fd t) (s.comp_smul a).mul_right (fun i j a b x=>?_) p
 --> d : ContDiff ℝ (↑⊤) b✝;  s : HasCompactSupport b✝;  b0 : b✝ 0 = 1
 --> sy : ∀ (x : X) (s : Pm), b✝ (x ∘ ⇑s) = b✝ x;  bc : Continuous b✝;  dc : Continuous (fderiv ℝ b✝)
 --> hB : ∀ (x : X), ‖b✝ x‖ ≤ B;  hC : ∀ (k : Fin 3) (i : I) (x : X), ‖(fderiv ℝ b✝ x) (ev i k)‖ ≤ C k i
 --> D : ∀ (t : ℝ) (x w : X), (fderiv ℝ (f t) x) w = b✝ (t • x) * (fderiv ℝ ps x) w + ps x * (t * (fderiv ℝ b✝ (t • x)) w)
 --> i j : Fin 12;  a : i ≠ j;  b : ↑i < 6 ↔ ↑j < 6;  x : Fin 12 → Space
 --> ⊢ f t (x ∘ ⇑(Equiv.swap i j)) = -f t x
 simp only [f,pau i j a b x,mul_neg];rw [←sy (t•x) (Equiv.swap i j)];/-> ⊢ -(b✝ (t • x ∘ ⇑(Equiv.swap i j)) * ps x) = -(b✝ ((t • x) ∘ ⇑(Equiv.swap i j)) * ps x) -/ rfl
lemma Z0 (A):0≤Z A := Nat.cast_nonneg _
lemma p0 (A) {r:ℝ} (h:0≤ r):0≤ pp A r∧0≤ pd A r∧0≤Z A := ⟨by unfold pp;positivity,by unfold pd;positivity,Z0 A⟩
lemma pm (A) {r s:ℝ} (h:0≤ r) (k:r≤ s):pp A r≤ pp A s∧pd A r≤ pd A s∧ph A s≤ ph A r∧ff A s≤ ff A r := by
 have:=h.trans k;have:=Z0 A
 --> this✝ : 0 ≤ s;  this : 0 ≤ Z A
 unfold ff pp pd ph;/-> ⊢ ∑ k ∈ range 6, |bb A k| * r ^ k ≤ ∑ k ∈ range 6, |bb A k| * s ^ k ∧ ∑ k ∈ range 6, |bb A k| * ((↑k + 1) * r ^ k) ≤ ∑ k ∈ range 6, |bb A k| * ((↑k + 1) * s ^ k) ∧ ∑ k ∈ range 5, |cc k| * |qq A k| * rexp (-(|aa k| * s ^ 2)) ≤ ∑ k ∈ range 5, |cc k| * |qq A k| * rexp (-(|aa k| * r ^ 2)) ∧ Z A / (1 + s * ∑ k ∈ range 6, |bb A k| * s ^ k) ≤ Z A / (1 + r * ∑ k ∈ range 6, |bb A k| * r ^ k) -/ refine ⟨?_,?_,?_,?_⟩ <;> gcongr
def idx (r:ℝ) := min 2000000 ⌊1000*r⌋₊
lemma id1 {r:ℝ} (h:0≤ r):(idx r:ℝ)/1000≤ r := by
 have:(idx r:ℝ)≤1000*r := (Nat.le_floor_iff (by positivity)).1 (min_le_right _ _)
 linarith
lemma id2 {r:ℝ} (h:idx r<2000000):r≤((idx r:ℝ)+1)/1000 := by
 rw [show idx r=⌊1000*r⌋₊ by unfold idx at *;omega];/-> ⊢ r ≤ (↑⌊1000 * r⌋₊ + 1) / 1000 -/ linarith [Nat.lt_floor_add_one (1000*r)]
lemma id3 {r:ℝ} (h:0≤ r) (k:¬idx r<2000000):2000≤ r := by
 have:(2000000:ℝ)≤ idx r := by exact_mod_cast not_lt.1 k
 linarith [id1 h]
lemma loL (A) {r} (h:0≤ r):lo A (idx r)≤ cell A r r := by
 obtain ⟨a,b,c⟩:=p0 A h
 --> a : 0 ≤ pp A r;  b : 0 ≤ pd A r;  c : 0 ≤ Z A
 unfold lo;split_ifs with k
 --> k : idx r < 2000000  ⊢ cell A (↑(idx r) / 1000) ((↑(idx r) + 1) / 1000) ≤ cell A r r
 · have u:=id1 h;have v:=id2 k
   --> u : ↑(idx r) / 1000 ≤ r;  v : r ≤ (↑(idx r) + 1) / 1000
   have z:(0:ℝ)≤ idx r/1000 := by positivity
   generalize (idx r:ℝ)/1000=s at *;generalize ((idx r:ℝ)+1)/1000=t at *
   --> s : ℝ;  u : s ≤ r;  z : 0 ≤ s;  t : ℝ;  v : r ≤ t  ⊢ cell A s t ≤ cell A r r
   obtain ⟨_,_,_⟩:=p0 A z;obtain ⟨_,_,_⟩:=p0 A (h.trans v)
   --> left✝³ : 0 ≤ pp A s;  left✝² : 0 ≤ pd A s;  left✝¹ : 0 ≤ pp A t;  left✝ : 0 ≤ pd A t
   obtain ⟨_,_,_,_⟩:=pm A z u;obtain ⟨_,_,_,_⟩:=pm A h v
   --> left✝⁵ : pp A s ≤ pp A r;  left✝⁴ : pd A s ≤ pd A r;  left✝³ : ph A r ≤ ph A s
   --> right✝¹ : ff A r ≤ ff A s;  left✝² : pp A r ≤ pp A t;  left✝¹ : pd A r ≤ pd A t
   --> left✝ : ph A t ≤ ph A r;  right✝ : ff A t ≤ ff A r
   unfold cell;/-> ⊢ ph A t - Z A * pp A t / (1 + s * pp A s) - Z A * pd A t / (1 + s * pp A s) ^ 2 / 2 ≤ ph A r - Z A * pp A r / (1 + r * pp A r) - Z A * pd A r / (1 + r * pp A r) ^ 2 / 2 -/ gcongr
 --> k : ¬idx r < 2000000  ⊢ -Z A / 500 ≤ cell A r r
 · have:=id3 h k
   --> this : 2000 ≤ r
   have e:pd A r≤6*pp A r := by
    rw [pd,pp,mul_sum];refine sum_le_sum fun k l=>?_
    --> k : ℕ;  l : k ∈ range 6  ⊢ |bb A k| * ((↑k + 1) * r ^ k) ≤ 6 * (|bb A k| * r ^ k)
    rw [mul_left_comm];gcongr;/-> ⊢ ↑k + 1 ≤ 6 -/ exact_mod_cast mem_range.1 l
   have u:pp A r/(1+r*pp A r)≤1/2000 := by rw [div_le_iff₀ (by positivity)];/-> ⊢ pp A r ≤ 1 / 2000 * (1 + r * pp A r) -/ nlinarith
   have v:pd A r/(1+r*pp A r)^2≤6/2000 := by rw [div_le_iff₀ (by positivity)];/-> ⊢ pd A r ≤ 6 / 2000 * (1 + r * pp A r) ^ 2 -/ nlinarith [sq_nonneg (r*pp A r)]
   have w:0≤ ph A r := by unfold ph;/-> ⊢ 0 ≤ ∑ k ∈ range 5, |cc k| * |qq A k| * rexp (-(|aa k| * r ^ 2)) -/ positivity
   simp only [cell,mul_div_assoc];/-> ⊢ -Z A / 500 ≤ ph A r - Z A * (pp A r / (1 + r * pp A r)) - Z A * (pd A r / (1 + r * pp A r) ^ 2 / 2) -/ nlinarith
lemma envL (A i):∀j≤ i,env A i≤ lo A (2000000-j) := by
 induction i with
 --> ⊢ ∀ j ≤ 0, env A 0 ≤ lo A (2000000 - j)
 | zero=>intro j h;rw [env];/-> j : ℕ;  h : j ≤ 0  ⊢ (if 0 = 0 then lo A 2000000 else min (env A (0 - 1)) (lo A (2000000 - 0))) ≤ lo A (2000000 - j) -/ simp [Nat.le_zero.1 h]
 | succ i k=>
  --> k : ∀ j ≤ i, env A i ≤ lo A (2000000 - j)  ⊢ ∀ j ≤ i + 1, env A (i + 1) ≤ lo A (2000000 - j)
  intro j h;rw [env,if_neg (by omega)]
  --> j : ℕ;  h : j ≤ i + 1  ⊢ min (env A (i + 1 - 1)) (lo A (2000000 - (i + 1))) ≤ lo A (2000000 - j)
  rcases h.eq_or_lt with e|e
  --> e : j = i + 1
  · rw [e];/-> ⊢ min (env A (i + 1 - 1)) (lo A (2000000 - (i + 1))) ≤ lo A (2000000 - (i + 1)) -/ exact min_le_right _ _
  --> e : j < i + 1
  · exact (min_le_left _ _).trans (k j (by omega))
lemma rad (F:Facts) (r:ℕ→ℝ) (h:∀A,0≤ r A) (T:∀A B,√(dd A B)≤ r A+r B):(∑A∈range 6,ff A (r A))^2/2≤ ee+∑A∈range 6,cell A (r A) (r A) := by
 obtain ⟨A,a,m⟩:=exists_min_image (range 6) (fun A=>idx (r A)+off A) ⟨0,by simp⟩
 --> A : ℕ;  a : A ∈ range 6;  m : ∀ x' ∈ range 6, idx (r A) + off A ≤ idx (r x') + off x'
 have u (r):idx r≤2000000 := min_le_left _ _
 have l (B) (b:B∈range 6):ix A B (idx (r A))≤ idx (r B) := by
  have:=m B b
  --> this : idx (r A) + off A ≤ idx (r B) + off B
  unfold ix;split_ifs with k
  --> k : idx (r A) < 2000000
  --> ⊢ min 2000000 (max (idx (r A) + off A - off B) (dn A B - (idx (r A) + 1))) ≤ idx (r B)
  · have z:dn A B< idx (r A)+1+⌊1000*r B⌋₊+1 := by
     rcases F.2.1 A (mem_range.1 a) B (mem_range.1 b) with e|e
     --> e : dn A B = 0
     · omega
     --> e : ↑(dn A B) ≤ 1000 * √(dd A B)
     · rify;/-> ⊢ ↑(dn A B) < ↑(idx (r A)) + 1 + ↑⌊1000 * r B⌋₊ + 1 -/ linarith [T A B,id2 k,Nat.lt_floor_add_one (1000*r B)]
    have:idx (r B)=min 2000000 ⌊1000*r B⌋₊ := rfl
    omega
  --> k : ¬idx (r A) < 2000000  ⊢ min 2000000 (max (idx (r A) + off A - off B) 0) ≤ idx (r B)
  · omega
 refine le_trans ?_ ((F.1 A (mem_range.1 a) (idx (r A)) (Nat.lt_succ_of_le (u _))).trans ?_)
 --> ⊢ (∑ A ∈ range 6, ff A (r A)) ^ 2 / 2 ≤ (∑ B ∈ range 6, ff B (↑(ix A B (idx (r A))) / 1000)) ^ 2 / 2
 · gcongr with B b
   --> ⊢ 0 ≤ ∑ A ∈ range 6, ff A (r A)
   · exact sum_nonneg fun B _=>by have:=h B;have:=Z0 B;unfold ff pp;/-> B : ℕ;  x✝ : B ∈ range 6;  this✝ : 0 ≤ r B;  this : 0 ≤ Z B  ⊢ 0 ≤ Z B / (1 + r B * ∑ k ∈ range 6, |bb B k| * r B ^ k) -/ positivity
   --> B : ℕ;  b : B ∈ range 6  ⊢ ff B (r B) ≤ ff B (↑(ix A B (idx (r A))) / 1000)
   · exact (pm B (by positivity) (le_trans (by gcongr;exact l B b) (id1 (h B)))).2.2.2
 --> ⊢ (ee + ∑ B ∈ range 6, if B = A then lo B (idx (r A)) else env B (2000000 - ix A B (idx (r A)))) ≤ …
 · gcongr with B b
   --> B : ℕ;  b : B ∈ range 6
   --> ⊢ (if B = A then lo B (idx (r A)) else env B (2000000 - ix A B (idx (r A)))) ≤ cell B (r B) (r B)
   refine le_trans ?_ (loL B (h B));split_ifs with e
   --> e : B = A  ⊢ lo B (idx (r A)) ≤ lo B (idx (r B))
   · rw [e]
   --> e : ¬B = A  ⊢ env B (2000000 - ix A B (idx (r A))) ≤ lo B (idx (r B))
   · have:=envL B _ _ (Nat.sub_le_sub_left (l B b) 2000000)
     --> this : env B (2000000 - ix A B (idx (r A))) ≤ lo B (2000000 - (2000000 - idx (r B)))
     rwa [Nat.sub_sub_self (u _)] at this
lemma wL (F:Facts) {r:ℝ} (h:0< r):ww r≤1/r := by
 obtain ⟨-,-,a,b,c,-⟩:=F
 --> a : ∀ i < 2000000, ww (↑i / 1000) * ((↑i + 1) / 1000) ≤ 1;  b : ∀ k < 5, 0 < |aa k|
 --> c : ∑ k ∈ range 5, |cc k| / |aa k| ≤ 2000
 by_cases k:idx r<2000000
 --> k : idx r < 2000000
 · rw [le_div_iff₀ h];refine le_trans ?_ (a _ k)
   --> ⊢ ww r * r ≤ ww (↑(idx r) / 1000) * ((↑(idx r) + 1) / 1000)
   have:=id1 h.le;have:=id2 k;unfold ww;/-> this✝ : ↑(idx r) / 1000 ≤ r;  this : r ≤ (↑(idx r) + 1) / 1000  ⊢ (∑ k ∈ range 5, |cc k| * rexp (-(|aa k| * r ^ 2))) * r ≤ (∑ k ∈ range 5, |cc k| * rexp (-(|aa k| * (↑(idx r) / 1000) ^ 2))) * ((↑(idx r) + 1) / 1000) -/ gcongr
 --> k : ¬idx r < 2000000
 · trans (∑k∈range 5,|cc k|/|aa k|)/r^2
   --> ⊢ ww r ≤ (∑ k ∈ range 5, |cc k| / |aa k|) / r ^ 2
   · rw [ww,sum_div];refine sum_le_sum fun k l=>?_
     --> k : ℕ;  l : k ∈ range 5  ⊢ |cc k| * rexp (-(|aa k| * r ^ 2)) ≤ |cc k| / |aa k| / r ^ 2
     have:=b k (mem_range.1 l)
     --> this : 0 < |aa k|
     rw [exp_neg,div_div,←div_eq_mul_inv];gcongr;/-> ⊢ |aa k| * r ^ 2 ≤ rexp (|aa k| * r ^ 2) -/ linarith [add_one_le_exp (|aa k| *r^2)]
   --> ⊢ (∑ k ∈ range 5, |cc k| / |aa k|) / r ^ 2 ≤ 1 / r
   · rw [div_le_div_iff₀ (by positivity) h];/-> ⊢ (∑ k ∈ range 5, |cc k| / |aa k|) * r ≤ 1 * r ^ 2 -/ nlinarith [id3 h.le k]
lemma gpd {J} [Fintype J] (q:J→ℝ) (P:J→Space) {a:ℝ} (h:0< a):0≤∑i,∑j,q i*q j*G a (P j) (P i) := by
 have H:=(HI.s univ fun i _=>HI.s univ fun j _=>(gg (p:=2*a) (q:=2*a) (by positivity) (P i) (P j)).m (q i*q j)).e
 --> H : ∫ (x : Space), ∑ i, ∑ i_1, q i * q i_1 * (G (2 * a) (P i) x * G (2 * a) (P i_1) x) = ∑ i, ∑ i_1, q i * q i_1 * (G (2 * a * (2 * a) / (2 * a + 2 * a)) (P i_1) (P i) * vol (2 * a + 2 * a))
 rw [show 2*a*(2*a)/(2*a+2*a)=a by field_simp;ring] at H
 --> H : … = ∑ i, ∑ i_1, q i * q i_1 * (G a (P i_1) (P i) * vol (2 * a + 2 * a))
 refine nonneg_of_mul_nonneg_left (b:=vol (2*a+2*a)) ?_ (by unfold vol;/-> ⊢ 0 < √(π / (2 * a + 2 * a)) ^ 3 -/ positivity)
 --> ⊢ 0 ≤ (∑ i, ∑ j, q i * q j * G a (P j) (P i)) * vol (2 * a + 2 * a)
 simp only [sum_mul,mul_assoc (q _*q _)];rw [←H]
 --> ⊢ 0 ≤ ∫ (x : Space), ∑ i, ∑ i_1, q i * q i_1 * (G (2 * a) (P i) x * G (2 * a) (P i_1) x)
 refine integral_nonneg fun x=>?_
 --> x : Space  ⊢ 0 x ≤ ∑ i, ∑ i_1, q i * q i_1 * (G (2 * a) (P i) x * G (2 * a) (P i_1) x)
 simp only [mul_mul_mul_comm (q _) (q _),←sum_mul_sum];/-> ⊢ 0 x ≤ (∑ i, q i * G (2 * a) (P i) x) * ∑ i, q i * G (2 * a) (P i) x -/ exact mul_self_nonneg _
lemma ons (F:Facts) (x:X) (h:∀i j,j≠i→x j≠x i):∑i,∑A∈range 6,ph A ‖x i-R A‖≤(∑i,∑j,1/‖x j-x i‖)/2+con := by
 have a:∑i,∑j,ww ‖x i-x j‖≤∑i,∑j,(1/‖x j-x i‖+if j=i then ww 0 else 0) := by
  gcongr with i _ j _;split_ifs with e
  --> i : I;  a✝¹ : i ∈ univ;  j : I;  a✝ : j ∈ univ;  e : j = i  ⊢ ww ‖x i - x j‖ ≤ 1 / ‖x j - x i‖ + ww 0
  · simp [e]
  --> i : I;  a✝¹ : i ∈ univ;  j : I;  a✝ : j ∈ univ;  e : ¬j = i  ⊢ ww ‖x i - x j‖ ≤ 1 / ‖x j - x i‖ + 0
  · rw [add_zero,norm_sub_rev];/-> ⊢ ww ‖x j - x i‖ ≤ 1 / ‖x j - x i‖ -/ exact wL F (norm_sub_pos_iff.2 (h i j e))
 simp only [sum_add_distrib,sum_ite_eq',mem_univ,if_true,sum_const,card_fin,nsmul_eq_mul] at a
 --> a : ∑ i, ∑ j, ww ‖x i - x j‖ ≤ ∑ x_1, ∑ x_2, 1 / ‖x x_2 - x x_1‖ + ↑12 * ww 0
 suffices ∑i,∑A∈range 6,ph A ‖x i-R A‖+ww 0*6≤(∑i,∑j,ww ‖x i-x j‖)/2+con by push_cast at a;/-> a : ∑ i, ∑ j, ww ‖x i - x j‖ ≤ ∑ x_1, ∑ x_2, 1 / ‖x x_2 - x x_1‖ + 12 * ww 0;  this : ∑ i, ∑ A ∈ range 6, ph A ‖x i - R A‖ + ww 0 * 6 ≤ (∑ i, ∑ j, ww ‖x i - x j‖) / 2 + con -/ linarith
 simp only [ph,ww,con,sum_comm (t:=range 5)]
 --> ⊢ ∑ y ∈ range 5, ∑ x_1, ∑ x_2 ∈ range 6, |cc y| * |qq x_2 y| * rexp (-(|aa y| * ‖x x_1 - R x_2‖ ^ 2)) + (∑ k ∈ range 5, |cc k| * rexp (-(|aa k| * 0 ^ 2))) * 6 ≤ (∑ y ∈ range 5, ∑ x_1, ∑ x_2, |cc y| * rexp (-(|aa y| * ‖x x_1 - x x_2‖ ^ 2))) / 2 + ∑ k ∈ range 5, |cc k| * (6 + (∑ A ∈ range 6, ∑ B ∈ range 6, |qq A k| * |qq B k| * rexp (-(|aa k| * dd A B))) / 2)
 rw [sum_mul,sum_div,←sum_add_distrib,←sum_add_distrib];refine sum_le_sum fun k l=>?_
 --> k : ℕ;  l : k ∈ range 5
 --> ⊢ ∑ x_1, ∑ x_2 ∈ range 6, |cc k| * |qq x_2 k| * rexp (-(|aa k| * ‖x x_1 - R x_2‖ ^ 2)) + |cc k| * rexp (-(|aa k| * 0 ^ 2)) * 6 ≤ (∑ x_1, ∑ x_2, |cc k| * rexp (-(|aa k| * ‖x x_1 - x x_2‖ ^ 2))) / 2 + …
 have g:=gpd (J:=I⊕Fin 6) (Sum.elim (fun _=>1) fun A=> -|qq A k|) (Sum.elim x fun A=>R A) (F.2.2.2.1 k (mem_range.1 l))
 --> g : 0 ≤ ∑ i, ∑ j, Sum.elim (fun x => 1) (fun A => -|qq (↑A) k|) i * Sum.elim (fun x => 1) (fun A => -|qq (↑A) k|) j * G |aa k| (Sum.elim x (fun A => R ↑A) j) (Sum.elim x (fun A => R ↑A) i)
 have d (A B):dd A B=‖R A-R B‖^2 := (vn _ _).symm
 simp only [Fintype.sum_sum_type,Sum.elim_inl,Sum.elim_inr,G,sum_add_distrib,one_mul,mul_one,neg_mul,mul_neg,sum_neg_distrib,neg_neg,norm_sub_rev (R _) (x _)] at g
 --> g : 0 ≤ ∑ x_1, ∑ a₁, rexp (-(|aa k| * ‖x x_1 - x a₁‖ ^ 2)) + -∑ x_1, ∑ x_2, |qq (↑x_1) k| * rexp (-(|aa k| * ‖x x_2 - R ↑x_1‖ ^ 2)) + -(∑ x_1, ∑ x_2, |qq (↑x_2) k| * rexp (-(|aa k| * ‖x x_1 - R ↑x_2‖ ^ 2)) + -∑ x, ∑ x_1, |qq (↑x) k| * |qq (↑x_1) k| * rexp (-(|aa k| * ‖R ↑x - R ↑x_1‖ ^ 2)))
 rw [sum_comm (s:=(univ:Finset (Fin 6))) (t:=(univ:Finset I))] at g
 --> g : 0 ≤ … + -∑ y, ∑ x_1, |qq (↑x_1) k| * rexp (-(|aa k| * ‖x y - R ↑x_1‖ ^ 2)) + …
 simp only [sum_range,d,mul_assoc,←mul_sum] at g ⊢
 --> g : 0 ≤ … + -(… + -∑ x, |qq (↑x) k| * ∑ i, |qq (↑i) k| * rexp (-(|aa k| * ‖R ↑x - R ↑i‖ ^ 2)))
 --> ⊢ |cc k| * ∑ i, ∑ i_1, |qq (↑i_1) k| * rexp (-(|aa k| * ‖x i - R ↑i_1‖ ^ 2)) + |cc k| * (rexp (-(|aa k| * 0 ^ 2)) * 6) ≤ (|cc k| * ∑ i, ∑ i_1, rexp (-(|aa k| * ‖x i - x i_1‖ ^ 2))) / 2 + |cc k| * (6 + (∑ i, |qq (↑i) k| * ∑ i_1, |qq (↑i_1) k| * rexp (-(|aa k| * ‖R ↑i - R ↑i_1‖ ^ 2))) / 2)
 rw [show exp (-(|aa k| *0^2))=1 by simp]
 --> ⊢ … + |cc k| * (1 * 6) ≤ …
 linarith [mul_nonneg (abs_nonneg (cc k)) g]
lemma ci {f g:X→ℝ} (s:HasCompactSupport f) (c:Continuous g) (z:∀x,f x=0→ g x=0):Integrable g := c.integrable_of_hasCompactSupport (s.mono fun x=>mt (z x))
lemma ibp {f g g':X→ℝ} (S:M.IsState f) (v) (c:Continuous g) (c':Continuous g') (d:∀x,HasLineDerivAt ℝ g (g' x) x v):∃a≥0,HI (fun x=>fderiv ℝ f x v^2-(g' x-g x^2)*f x^2) a := by
 have fc:=S.1.continuous;have dc:=S.1.continuous_fderiv (by simp);have s:=S.2.1
 --> fc : Continuous f;  dc : Continuous (fderiv ℝ f);  s : HasCompactSupport f
 have a:Integrable fun x=>g' x*f x^2 := ci s (by fun_prop) (by simp +contextual)
 have b:Integrable fun x=>g x*(2*f x*fderiv ℝ f x v) := ci s (by fun_prop) (by simp +contextual)
 have e:=integral_bilinear_hasLineDerivAt_right_eq_neg_left_of_integrable (B:=ContinuousLinearMap.mul ℝ ℝ) (f:=g) (f':=g') (g:=fun x=>f x^2) (g':=fun x=>2*f x*fderiv ℝ f x v) (v:=v) a b (ci s (by fun_prop) (by simp +contextual)) (fun x _=>d x) (fun x _=>by simpa using ((S.1.differentiable (by simp) x).hasFDerivAt.pow 2).hasLineDerivAt v)
 --> e : ∫ (x : X), ((ContinuousLinearMap.mul ℝ ℝ) (g x)) (2 * f x * (fderiv ℝ f x) v) ∂volume = -∫ (x : X), ((ContinuousLinearMap.mul ℝ ℝ) (g' x)) (f x ^ 2) ∂volume
 simp only [ContinuousLinearMap.mul_apply'] at e
 --> e : ∫ (x : X), g x * (2 * f x * (fderiv ℝ f x) v) ∂volume = -∫ (x : X), g' x * f x ^ 2 ∂volume
 have i:Integrable fun x=>(fderiv ℝ f x v+g x*f x)^2 := ci ((s.fderiv_apply ℝ v).add (s.mul_left (f:=g))) (by fun_prop) (by simp)
 exact ⟨∫x,(fderiv ℝ f x v+g x*f x)^2,by positivity,(((HI.mk i rfl).sub ⟨a,rfl⟩).sub ⟨b,e⟩).c (fun x=>by ring) (by simp)⟩
def rh (n A:ℕ) (x:Space) := √(‖x-R A‖^2+1/(n+1))
lemma rp (n A x):0< rh n A x := by unfold rh;/-> ⊢ 0 < √(‖x - R A‖ ^ 2 + 1 / (↑n + 1)) -/ positivity
lemma rl (n A x):‖x-R A‖≤ rh n A x := le_sqrt_of_sq_le (le_add_of_nonneg_right (by positivity))
@[fun_prop] lemma rc (n A):Continuous (rh n A) := by unfold rh;/-> ⊢ Continuous fun x => √(‖x - R A‖ ^ 2 + 1 / (↑n + 1)) -/ fun_prop
def gd (A:ℕ) (r:ℝ) := (Z A*pd A r/(1+r*pp A r)^2+ff A r/r)/r^2
def FF (n:ℕ) (k:Fin 3) (x:Space) := ∑A∈range 6,ff A (rh n A x)/rh n A x*(x k-R A k)
def FD (n:ℕ) (k:Fin 3) (x:Space) := ∑A∈range 6,(ff A (rh n A x)/rh n A x-gd A (rh n A x)*(x k-R A k)^2)
lemma fD (n k i) (x:X):HasLineDerivAt ℝ (fun x:X=>FF n k (x i)) (FD n k (x i)) x (ev i k) := by
 simp only [HasLineDerivAt,ev,Pi.add_apply,Pi.smul_apply,Pi.single_eq_same]
 --> ⊢ HasDerivAt (fun t => FF n k (x i + t • EuclideanSpace.single k 1)) (FD n k (x i)) 0
 generalize x i=y
 --> y : Space  ⊢ HasDerivAt (fun t => FF n k (y + t • EuclideanSpace.single k 1)) (FD n k y) 0
 refine HasDerivAt.fun_sum fun A _=>?_
 --> A : ℕ;  x✝ : A ∈ range 6
 --> ⊢ HasDerivAt (fun t => ff A (rh n A (y + t • EuclideanSpace.single k 1)) / rh n A (y + t • EuclideanSpace.single k 1) * ((y + t • EuclideanSpace.single k 1).ofLp k - (R A).ofLp k)) (ff A (rh n A y) / rh n A y - gd A (rh n A y) * (y.ofLp k - (R A).ofLp k) ^ 2) 0
 have d (r):HasDerivAt (fun r=>1+r*pp A r) (pd A r) r := by
  simp only [pp,mul_sum,mul_left_comm _ |bb _ _|,←pow_succ']
  --> ⊢ HasDerivAt (fun r => 1 + ∑ x ∈ range 6, |bb A x| * r ^ (x + 1)) (pd A r) r
  exact (HasDerivAt.fun_sum fun k _=>HasDerivAt.const_mul _ (by simpa using hasDerivAt_pow (k+1) r)).const_add 1
 have p:=rp n A y;have:=(p0 A p.le).1
 --> p : 0 < rh n A y;  this : 0 ≤ pp A (rh n A y)
 have a:=((hasDerivAt_const _ (Z A)).fun_div (d (rh n A y)) (by positivity)).fun_div (hasDerivAt_id' _) p.ne'
 --> a : HasDerivAt (fun y => Z A / (1 + y * pp A y) / y) (((0 * (1 + rh n A y * pp A (rh n A y)) - Z A * pd A (rh n A y)) / (1 + rh n A y * pp A (rh n A y)) ^ 2 * rh n A y - Z A / (1 + rh n A y * pp A (rh n A y)) * 1) / rh n A y ^ 2) (rh n A y)
 have b:HasDerivAt (fun t:ℝ=>rh n A (y+t•EuclideanSpace.single k 1)) (2*(y k-R A k)/(2*rh n A y)) 0 := (((dq y (R A) k).add_const (1/(n+1:ℝ))).sqrt (by positivity)).congr_deriv (by simp [rh])
 have c:HasDerivAt (fun t:ℝ=>(y+t•EuclideanSpace.single k 1:Space) k-R A k) 1 0 := by simpa using (hasDerivAt_id' (0:ℝ)).const_add (y k)
 refine ((a.comp_of_eq 0 b (by simp)).mul c).congr_deriv ?_
 --> ⊢ ((0 * (1 + rh n A y * pp A (rh n A y)) - Z A * pd A (rh n A y)) / (1 + rh n A y * pp A (rh n A y)) ^ 2 * rh n A y - Z A / (1 + rh n A y * pp A (rh n A y)) * 1) / rh n A y ^ 2 * (2 * (y.ofLp k - (R A).ofLp k) / (2 * rh n A y)) * ((y + 0 • EuclideanSpace.single k 1).ofLp k - (R A).ofLp k) + ((fun y => Z A / (1 + y * pp A y) / y) ∘ fun t => …) 0 * 1 = ff A (rh n A y) / rh n A y - …
 simp [gd,ff];field_simp;/-> ⊢ Z A * ((-(pd A (rh n A y) * rh n A y) - (1 + rh n A y * pp A (rh n A y))) * (y.ofLp k - (R A).ofLp k) ^ 2 + rh n A y ^ 2 * (1 + rh n A y * pp A (rh n A y))) = Z A * (rh n A y ^ 2 * (1 + rh n A y * pp A (rh n A y)) - (y.ofLp k - (R A).ofLp k) ^ 2 * (pd A (rh n A y) * rh n A y + (1 + rh n A y * pp A (rh n A y)))) -/ ring
lemma pw (F:Facts) (n x):∑A∈range 6,Z A*(1/rh n A x)≤∑k,(FD n k x-FF n k x^2)/2+∑A∈range 6,ph A ‖x-R A‖+ee := by
 have a:=rad F (rh n · x) (fun A=>(rp n A x).le) fun A B=>by
  --> A B : ℕ  ⊢ √(dd A B) ≤ rh n A x + rh n B x
  have:=dist_triangle_left (R A) (R B) x
  --> this : dist (R A) (R B) ≤ dist x (R A) + dist x (R B)
  simp only [dist_eq_norm] at this;rw [sd];/-> this : ‖R A - R B‖ ≤ ‖x - R A‖ + ‖x - R B‖  ⊢ ‖R A - R B‖ ≤ rh n A x + rh n B x -/ linarith [rl n A x,rl n B x]
 --> a : (∑ A ∈ range 6, ff A (rh n A x)) ^ 2 / 2 ≤ ee + ∑ A ∈ range 6, cell A (rh n A x) (rh n A x)
 have b:∑k,FF n k x^2≤(∑A∈range 6,ff A (rh n A x))^2 := by
  trans ‖∑A∈range 6,(ff A (rh n A x)/rh n A x)•(x-R A)‖^2
  --> ⊢ ∑ k, FF n k x ^ 2 ≤ ‖∑ A ∈ range 6, (ff A (rh n A x) / rh n A x) • (x - R A)‖ ^ 2
  · simp [EuclideanSpace.norm_sq_eq,FF]
  --> ⊢ ‖∑ A ∈ range 6, (ff A (rh n A x) / rh n A x) • (x - R A)‖ ^ 2 ≤ (∑ A ∈ range 6, ff A (rh n A x)) ^ 2
  gcongr;refine norm_sum_le_of_le _ fun A _=>?_
  --> A : ℕ;  x✝ : A ∈ range 6  ⊢ ‖(ff A (rh n A x) / rh n A x) • (x - R A)‖ ≤ ff A (rh n A x)
  have p:=rp n A x;have:=Z0 A
  --> p : 0 < rh n A x;  this : 0 ≤ Z A
  have z:0≤ ff A (rh n A x)/rh n A x := by unfold ff pp;/-> ⊢ 0 ≤ Z A / (1 + rh n A x * ∑ k ∈ range 6, |bb A k| * rh n A x ^ k) / rh n A x -/ positivity
  rw [norm_smul,norm_of_nonneg z];/-> ⊢ ff A (rh n A x) / rh n A x * ‖x - R A‖ ≤ ff A (rh n A x) -/ exact (mul_le_mul_of_nonneg_left (rl n A x) z).trans_eq (by field_simp)
 have c:∑A∈range 6,(Z A*(1/rh n A x)+cell A (rh n A x) (rh n A x))≤(∑k,FD n k x)/2+∑A∈range 6,ph A ‖x-R A‖ := by
  unfold FD;rw [sum_comm,sum_div,←sum_add_distrib];refine sum_le_sum fun A _=>?_
  --> A : ℕ;  x✝ : A ∈ range 6
  --> ⊢ Z A * (1 / rh n A x) + cell A (rh n A x) (rh n A x) ≤ (∑ x_1, (ff A (rh n A x) / rh n A x - gd A (rh n A x) * (x.ofLp x_1 - (R A).ofLp x_1) ^ 2)) / 2 + ph A ‖x - R A‖
  rw [sum_sub_distrib,←mul_sum,←ns,sum_const,card_fin,nsmul_eq_mul]
  --> ⊢ … ≤ (↑3 * (ff A (rh n A x) / rh n A x) - gd A (rh n A x) * ‖x - R A‖ ^ 2) / 2 + ph A ‖x - R A‖
  have p:=rp n A x;have l:=rl n A x;generalize rh n A x=r at p l ⊢
  --> r : ℝ;  p : 0 < r;  l : ‖x - R A‖ ≤ r
  --> ⊢ Z A * (1 / r) + cell A r r ≤ (↑3 * (ff A r / r) - gd A r * ‖x - R A‖ ^ 2) / 2 + ph A ‖x - R A‖
  obtain ⟨_,_,_⟩:=p0 A p.le
  --> left✝¹ : 0 ≤ pp A r;  left✝ : 0 ≤ pd A r;  right✝ : 0 ≤ Z A
  have:0≤ gd A r := by unfold gd ff;/-> ⊢ 0 ≤ (Z A * pd A r / (1 + r * pp A r) ^ 2 + Z A / (1 + r * pp A r) / r) / r ^ 2 -/ positivity
  have:=(pm A (norm_nonneg _) l).2.2.1
  --> this : ph A r ≤ ph A ‖x - R A‖
  trans (3*(ff A r/r)-gd A r*r^2)/2+ph A r
  --> ⊢ Z A * (1 / r) + cell A r r ≤ (3 * (ff A r / r) - gd A r * r ^ 2) / 2 + ph A r
  · apply le_of_eq;unfold cell gd ff;field_simp;/-> ⊢ Z A * (1 + r * pp A r) ^ 2 * 2 + r * ((1 + r * pp A r) * (ph A r * (1 + r * pp A r) - Z A * pp A r) * 2 - Z A * pd A r) = Z A * ((1 + r * pp A r) * 3 - (r * pd A r + (1 + r * pp A r))) + r * ph A r * (1 + r * pp A r) ^ 2 * 2 -/ ring
  --> ⊢ (3 * (ff A r / r) - gd A r * r ^ 2) / 2 + ph A r ≤ …
  · push_cast;/-> ⊢ … ≤ (3 * (ff A r / r) - gd A r * ‖x - R A‖ ^ 2) / 2 + ph A ‖x - R A‖ -/ gcongr
 rw [sum_add_distrib] at c;rw [←sum_div,sum_sub_distrib];/-> c : ∑ x_1 ∈ range 6, Z x_1 * (1 / rh n x_1 x) + ∑ x_1 ∈ range 6, cell x_1 (rh n x_1 x) (rh n x_1 x) ≤ …  ⊢ ∑ A ∈ range 6, Z A * (1 / rh n A x) ≤ (∑ x_1, FD n x_1 x - ∑ x_1, FF n x_1 x ^ 2) / 2 + ∑ A ∈ range 6, ph A ‖x - R A‖ + ee -/ linarith
lemma lower (F:Facts) (f) (S:M.IsState f):low≤M.energy f := by
 have fc:=S.1.continuous
 --> fc : Continuous f
 have N:HI (fun x=>f x^2) 1 := .p S.2.2.2 one_pos
 have dom (w:X→ℝ) {a} (h:HI (fun x:X=>(∏i,G 1 0 (x i))/w x) a):Integrable fun x=>f x^2/w x := by
  have z (x:X):∏i,G 1 0 (x i)≠0 := by unfold G;/-> ⊢ ∏ i, rexp (-(1 * ‖x i - 0‖ ^ 2)) ≠ 0 -/ positivity
  have c:Continuous fun x=>f x^2/∏i,G 1 0 (x i) := .div (by fun_prop) (by unfold G;fun_prop) z
  refine (h.i.locallyIntegrable.integrable_smul_left_of_hasCompactSupport c (S.2.1.mono fun x=>mt (by simp +contextual))).congr (.of_forall fun x=>div_mul_div_cancel₀ (z x))
 have g:=fun _:I=>g3 one_pos 0
 --> g : ∀ (x : I), HI (G 1 0) (vol 1)
 have i1 (A) (i:I):=dom (fun x=>‖x i-R A‖) ((HI.one g i (c1 one_pos 0 (R A))).c (fun x=>by rw [←mul_prod_erase _ _ (mem_univ i)];ring) rfl)
 --> i1 : ∀ (A : ℕ) (i : I), Integrable (fun x => f x ^ 2 / ‖x i - R A‖) volume
 have i2 (i j:I):Integrable fun x=>f x^2/‖x j-x i‖ := by
  by_cases n:j=i
  --> n : j = i
  · simp [n]
  --> n : ¬j = i
  exact dom _ ((two g n (c2 one_pos one_pos 0 0)).c (fun x=>by rw [←mul_prod_erase _ _ (mem_univ i),←mul_prod_erase _ _ (mem_erase.2 ⟨n,mem_univ j⟩)];ring) rfl)
 have dc:=S.1.continuous_fderiv (by simp)
 --> dc : Continuous (fderiv ℝ f)
 have E:HI (ED f) (M.energy f) := ⟨((integrable_finset_sum _ fun k _=>integrable_finset_sum _ fun i _=>ci (S.2.1.fderiv_apply ℝ (ev i k)) (by fun_prop) (by simp)).div_const 2).add (VI N (fun i j=>⟨i2 i j,rfl⟩) fun A i=>⟨i1 A i,rfl⟩).i,(en f).symm⟩
 have ae:∀ᵐx:X,∀i j,j≠i→x j≠x i := by
  simp only [eventually_all];intro i j n
  --> i j : I;  n : j ≠ i  ⊢ ∀ᵐ (x : X), x j ≠ x i
  let L:X→ₗ[ℝ]Space:=LinearMap.proj (R:=ℝ) (φ:=fun _:I=>Space) j-LinearMap.proj (R:=ℝ) (φ:=fun _:I=>Space) i
  have:=Measure.addHaar_submodule volume (LinearMap.ker L) fun h=>by
   --> h : L.ker = ⊤  ⊢ False
   have:ev j 0∈LinearMap.ker L := by rw [h];/-> ⊢ ev j 0 ∈ ⊤ -/ trivial
   simp [L,ev,n.symm] at this
  --> this : volume ↑L.ker = 0
  filter_upwards [measure_eq_zero_iff_ae_notMem.1 this] with x h
  --> x : X;  h : x ∉ ↑L.ker
  simpa [L,sub_eq_zero] using h
 have r0 (n A x):=(rp n A x).ne'
 --> r0 : ∀ (n A : ℕ) (x : Space), rh n A x ≠ 0
 have r1 (n A x):1+rh n A x*pp A (rh n A x)≠0 := by have:=rp n A x;unfold pp;/-> this : 0 < rh n A x  ⊢ 1 + rh n A x * ∑ k ∈ range 6, |bb A k| * rh n A x ^ k ≠ 0 -/ positivity
 have i3 (n A) (i:I):Integrable fun x=>f x^2/rh n A (x i) := ci S.2.1 (.div (by fun_prop) (by fun_prop) fun _=>r0 _ _ _) (by simp +contextual)
 have T (A) (i:I):Tendsto (fun n=>∫x,f x^2/rh n A (x i)) atTop (𝓝 (∫x,f x^2/‖x i-R A‖)) := by
  have a:∀ᵐx:X,0<‖x i-R A‖ := (Measure.ae_eval_ne (fun _:I=>(volume:Measure Space)) i (R A)).mono fun _=>norm_sub_pos_iff.2
  refine tendsto_integral_of_dominated_convergence _ (fun n=>(i3 n A i).1) (i1 A i) (fun n=>a.mono fun x h=>?_) (a.mono fun x h=>tendsto_const_nhds.div ?_ h.ne')
  --> n : ℕ;  x : X;  h : 0 < ‖x i - R A‖  ⊢ ‖f x ^ 2 / rh n A (x i)‖ ≤ f x ^ 2 / ‖x i - R A‖
  · rw [norm_of_nonneg (by unfold rh;positivity)];gcongr;/-> ⊢ ‖x i - R A‖ ≤ rh n A (x i) -/ apply rl
  --> x : X;  h : 0 < ‖x i - R A‖  ⊢ Tendsto (fun n => rh n A (x i)) atTop (𝓝 ‖x i - R A‖)
  · have z:=(tendsto_one_div_add_atTop_nhds_zero_nat.const_add (‖x i-R A‖^2)).sqrt
    --> z : Tendsto (fun x_1 => √(‖x i - R A‖ ^ 2 + 1 / (↑x_1 + 1))) atTop (𝓝 √(‖x i - R A‖ ^ 2 + 0))
    rw [add_zero,Real.sqrt_sq (norm_nonneg _)] at z;/-> z : Tendsto (fun x_1 => √(‖x i - R A‖ ^ 2 + 1 / (↑x_1 + 1))) atTop (𝓝 ‖x i - R A‖) -/ exact z
 have U:=tendsto_finset_sum (range 6) fun A _=>(tendsto_finset_sum univ fun i _=>(T A i).sub_const (∫x,f x^2/‖x i-R A‖)).const_mul (Z A)
 --> U : Tendsto (fun b => ∑ c ∈ range 6, Z c * ∑ c_1, ((∫ (x : Fin 12 → Space), f x ^ 2 / rh b c (x c_1)) - ∫ (x : Fin 12 → Space), f x ^ 2 / ‖x c_1 - R c‖)) atTop (𝓝 (∑ c ∈ range 6, Z c * ∑ c_1, ((∫ (x : Fin 12 → Space), f x ^ 2 / ‖x c_1 - R c‖) - ∫ (x : Fin 12 → Space), f x ^ 2 / ‖x c_1 - R c‖)))
 simp only [sub_self,sum_const_zero,mul_zero] at U
 --> U : Tendsto … atTop (𝓝 0)
 refine sub_nonneg.1 (le_of_tendsto' U fun n=>?_)
 --> n : ℕ
 --> ⊢ ∑ c ∈ range 6, Z c * ∑ c_1, ((∫ (x : Fin 12 → Space), f x ^ 2 / rh n c (x c_1)) - ∫ (x : Fin 12 → Space), f x ^ 2 / ‖x c_1 - R c‖) ≤ M.energy f - low
 have c (k):Continuous (FF n k)∧Continuous (FD n k) := by
  have this (A):Continuous (pp A) := by unfold pp;/-> ⊢ Continuous fun r => ∑ k ∈ range 6, |bb A k| * r ^ k -/ fun_prop
  unfold FF FD gd ff pd;/-> ⊢ (Continuous fun x => ∑ A ∈ range 6, Z A / (1 + rh n A x * pp A (rh n A x)) / rh n A x * (x.ofLp k - (R A).ofLp k)) ∧ Continuous fun x => ∑ A ∈ range 6, (Z A / (1 + rh n A x * pp A (rh n A x)) / rh n A x - ((Z A * ∑ k ∈ range 6, |bb A k| * ((↑k + 1) * rh n A x ^ k)) / (1 + rh n A x * pp A (rh n A x)) ^ 2 + Z A / (1 + rh n A x * pp A (rh n A x)) / rh n A x) / rh n A x ^ 2 * (x.ofLp k - (R A).ofLp k) ^ 2) -/ constructor <;> fun_prop (disch:=simp [r0,r1])
 choose a a0 H using fun k i=>ibp (g:=fun x=>FF n k (x i)) (g':=fun x=>FD n k (x i)) S (ev i k) ((c k).1.comp (continuous_apply i)) ((c k).2.comp (continuous_apply i)) (fD n k i)
 --> a : Fin 3 → I → ℝ;  a0 : ∀ (k : Fin 3) (i : I), a k i ≥ 0
 --> H : ∀ (k : Fin 3) (i : I), HI (fun x => (fderiv ℝ f x) (ev i k) ^ 2 - (FD n k (x i) - FF n k (x i) ^ 2) * f x ^ 2) (a k i)
 have W:=(((HI.s univ fun k _=>HI.s univ fun i _=>H k i).d 2).add (N.m low)).add (HI.s (range 6) fun A _=>(HI.s univ fun i _=>(HI.mk (i3 n A i) rfl).sub ⟨i1 A i,rfl⟩).m (Z A))
 --> W : HI (fun x => (∑ i, ∑ i_1, ((fderiv ℝ f x) (ev i_1 i) ^ 2 - (FD n i (x i_1) - FF n i (x i_1) ^ 2) * f x ^ 2)) / 2 + low * f x ^ 2 + ∑ i ∈ range 6, Z i * ∑ i_1, (f x ^ 2 / rh n i (x i_1) - f x ^ 2 / ‖x i_1 - R i‖)) ((∑ i, ∑ i_1, a i i_1) / 2 + low * 1 + ∑ i ∈ range 6, Z i * ∑ i_1, ((∫ (x : Fin 12 → Space), f x ^ 2 / rh n i (x i_1)) - ∫ (x : Fin 12 → Space), f x ^ 2 / ‖x i_1 - R i‖))
 have z:0≤∑k,∑i,a k i := sum_nonneg fun k _=>sum_nonneg fun i _=>a0 k i
 have:=integral_mono_ae W.i E.i (ae.mono fun x h=>by
  --> x : X;  h : ∀ (i j : I), j ≠ i → x j ≠ x i
  --> ⊢ (fun x => (∑ i, ∑ i_1, ((fderiv ℝ f x) (ev i_1 i) ^ 2 - (FD n i (x i_1) - FF n i (x i_1) ^ 2) * f x ^ 2)) / 2 + low * f x ^ 2 + ∑ i ∈ range 6, Z i * ∑ i_1, (f x ^ 2 / rh n i (x i_1) - f x ^ 2 / ‖x i_1 - R i‖)) x ≤ ED f x
  have p:=sum_le_sum (s:=univ) fun i _=>pw F n (x i)
  --> p : ∑ i, ∑ A ∈ range 6, Z A * (1 / rh n A (x i)) ≤ ∑ i, (∑ k, (FD n k (x i) - FF n k (x i) ^ 2) / 2 + ∑ A ∈ range 6, ph A ‖x i - R A‖ + ee)
  simp only [sum_add_distrib,←sum_div,sum_const,card_fin,nsmul_eq_mul] at p
  --> p : … ≤ (∑ i, ∑ i_1, (FD n i_1 (x i) - FF n i_1 (x i) ^ 2)) / 2 + ∑ x_1, ∑ A ∈ range 6, ph A ‖x x_1 - R A‖ + ↑12 * ee
  rw [sum_comm,sum_comm (t:=(univ:Finset (Fin 3)))] at p
  --> p : ∑ y ∈ range 6, ∑ x_1, Z y * (1 / rh n y (x x_1)) ≤ (∑ y, ∑ x_1, (FD n y (x x_1) - FF n y (x x_1) ^ 2)) / 2 + … + ↑12 * ee
  have p:=mul_le_mul_of_nonneg_right (add_le_add p (ons F x h)) (sq_nonneg (f x))
  --> p : (… + ∑ i, ∑ A ∈ range 6, ph A ‖x i - R A‖) * f x ^ 2 ≤ (… + ((∑ i, ∑ j, 1 / ‖x j - x i‖) / 2 + con)) * f x ^ 2
  simp only [ED,V,low,div_eq_inv_mul,mul_one,sum_sub_distrib,mul_sub,←sum_mul,←mul_sum,←mul_assoc,Nat.cast_ofNat] at p ⊢
  --> p : (∑ x_1 ∈ range 6, Z x_1 * ∑ i, (rh n x_1 (x i))⁻¹ + …) * f x ^ 2 ≤ (2⁻¹ * ∑ x_1, ∑ x_2, FD n x_1 (x x_2) - 2⁻¹ * ∑ x_1, ∑ x_2, FF n x_1 (x x_2) ^ 2 + ∑ i, ∑ A ∈ range 6, ph A ‖x i - R A‖ + 12 * ee + (2⁻¹ * ∑ x_1, ∑ x_2, ‖x x_2 - x x_1‖⁻¹ + con)) * f x ^ 2
  --> ⊢ (long)
  linarith)
 --> this : ∫ (x : X), (∑ i, ∑ i_1, ((fderiv ℝ f x) (ev i_1 i) ^ 2 - (FD n i (x i_1) - FF n i (x i_1) ^ 2) * f x ^ 2)) / 2 + low * f x ^ 2 + ∑ i ∈ range 6, Z i * ∑ i_1, (f x ^ 2 / rh n i (x i_1) - f x ^ 2 / ‖x i_1 - R i‖) ≤ ∫ (x : X), ED f x
 rw [W.e,E.e] at this;/-> this : (∑ i, ∑ i_1, a i i_1) / 2 + low * 1 + ∑ i ∈ range 6, Z i * ∑ i_1, ((∫ (x : Fin 12 → Space), f x ^ 2 / rh n i (x i_1)) - ∫ (x : Fin 12 → Space), f x ^ 2 / ‖x i_1 - R i‖) ≤ M.energy f -/ linarith
lemma both (F:Facts):low≤quantity∧quantity≤upp := by
 have U:=@upper F.2.2.2.2.2.1 F.2.2.2.2.2.2.1
 --> U : ∀ {E : ℝ}, (∀ (f : (Fin 12 → Space) → ℝ), M.IsState f → E ≤ M.energy f) → E ≤ upp
 have L:low∈lowerBounds (M.energy '' {f|M.IsState f}) := by rintro _ ⟨f,h,rfl⟩;/-> f : (Fin 12 → Space) → ℝ;  h : f ∈ {f | M.IsState f}  ⊢ low ≤ M.energy f -/ exact lower F f h
 refine ⟨le_csInf ?_ L,U fun f h=>csInf_le ⟨_,L⟩ ⟨f,h,rfl⟩⟩
 --> ⊢ ((molecule 12 6 nuclei).energy '' {ψ | (molecule 12 6 nuclei).IsState ψ}).Nonempty
 by_contra n
 --> n : ¬((molecule 12 6 nuclei).energy '' {ψ | (molecule 12 6 nuclei).IsState ψ}).Nonempty  ⊢ False
 linarith [@U (upp+1) fun f h=>(n ⟨_,f,h,rfl⟩).elim]
theorem main : Facts → Claim (-39.552756) ∧ ¬Claim (-23.995734) :=
 fun F=>⟨F.2.2.2.2.2.2.2.1.trans (both F).1,not_le.2 ((both F).2.trans_lt F.2.2.2.2.2.2.2.2.1)⟩
```
